# Superfluid Bose–Hubbard model: a lower bound proved in Lean

## Problem

I want a rigorous lower bound on the ground-state energy per site of the Bose–Hubbard model on the square lattice, which describes cold atoms in an optical lattice, in its strongly interacting superfluid phase. The Hamiltonian is H = −Σ⟨ij⟩ (b†ᵢ bⱼ + b†ⱼ bᵢ) + (U/2) Σᵢ nᵢ (nᵢ − 1), with U = 8 in units of the hopping. There are as many bosons as sites, and any number of them may share a site. The lattice is periodic, with L × L sites, in the limit of large L. The known value, from my own quantum Monte Carlo calculation, is -1.6357.

## Result

The exact value is at least -1.637531112.

## The claim in Lean 4

```lean
import Mathlib

/-- The energy of two bosons on the same site. -/
noncomputable def repulsion : ℝ := 8

/-- The number of bosons per site. -/
noncomputable def filling : ℝ := 1

/-- The dimension of the lattice. -/
abbrev dimension : ℕ := 2

/-- The sites of a periodic hypercubic lattice of side `L`. The next site from `x` along axis `k` is
`x + Pi.single k 1`. -/
abbrev Site (L : ℕ) := Fin dimension → ZMod L

/-- A basis state gives the number of bosons at each site. A wavefunction is a finite combination
of basis states. The Hamiltonian is real, so real amplitudes are enough. -/
abbrev Wavefunction (L : ℕ) := (Site L → ℕ) →₀ ℝ

/-- `ψ` is a normalised state of `N` bosons. -/
def IsState {L : ℕ} [NeZero L] (N : ℕ) (ψ : Wavefunction L) : Prop :=
  (∀ n ∈ ψ.support, ∑ x, n x = N) ∧ ∑ n ∈ ψ.support, ψ n ^ 2 = 1

/-- The mean of the operator that moves a boson from `x` to another site `y`. -/
noncomputable def hop {L : ℕ} (x y : Site L) (ψ : Wavefunction L) : ℝ :=
  ∑ n ∈ ψ.support, √(n x * (n y + 1) : ℝ) * ψ n * ψ (n - Pi.single x 1 + Pi.single y 1)

/-- The energy ⟨ψ, H ψ⟩. The factor of 2 counts each hop together with its reverse. -/
noncomputable def energy {L : ℕ} [NeZero L] (ψ : Wavefunction L) : ℝ :=
  ∑ x, ((∑ n ∈ ψ.support, repulsion * (n x).choose 2 * ψ n ^ 2) -
    2 * ∑ k, hop x (x + Pi.single k 1) ψ)

/-- On every large enough lattice, every state's energy per site is at least `bound`. -/
def Claim (bound : ℝ) : Prop :=
  ∀ᶠ L : ℕ in Filter.atTop, ∀ [NeZero L], ∀ ψ : Wavefunction L,
    IsState ⌊filling * L ^ dimension⌋₊ ψ → L ^ dimension * bound ≤ energy ψ
```

## Numerical facts

These assertions were checked in ball arithmetic. The proof assumes them, as the proposition `Facts` about exact real numbers, with their definitions in the namespace `Numerics`. A body of `...` stands for an array in the certificate.

```python
# A sum-of-squares certificate for the Bose-Hubbard ground state. solver/README.md has the argument.
# The proof uses only the assertions and the definitions marked (*). All the rest merely finds witnesses.
bits = 64
dim = 2
U = real(8)
rho = real(1)
bound = -1.637531111
def mu() -> Real: ...

# ---- Sites of a box around the origin, and lattice symmetries. The number nS means "outside".
def R() -> Nat: ...
def nG() -> Nat: ...
def axis(g: Nat, k: Nat) -> Nat: ...
def unaxis(g: Nat, k: Nat) -> Nat: ...
def flip(g: Nat, k: Nat) -> Nat: ...
nS = (2 * R() + 1) ** dim
origin = nS // 2
@table(dim)
def stride(k: Nat) -> Nat:
    return (2 * R() + 1) ** (dim - 1 - k)
@table(nS, dim)
def coord(s: Nat, k: Nat) -> Nat:
    return s // stride(k) % (2 * R() + 1)
@table(nG(), nS)
def rot(g: Nat, s: Nat) -> Nat:
    return sum((coord(s, axis(g, k)) if flip(g, k) == 0 else 2 * R() - coord(s, axis(g, k))) * stride(k) for k in range(dim))
def minus(s: Nat, t: Nat) -> Nat:
    return s + origin - t if coord(t, 0) <= coord(s, 0) + R() and coord(s, 0) <= coord(t, 0) + R() and coord(t, 1) <= coord(s, 1) + R() and coord(s, 1) <= coord(t, 1) + R() else nS
def act(g: Nat, t: Nat, s: Nat) -> Nat:  # (*)
    return minus(rot(g, s), t) if g < nG() and t < nS and s < nS else nS
def step(s: Nat, e: Nat) -> Nat:
    return minus(s, origin - stride(e) if e < dim else origin + stride(e - dim))
assert all(coord(s, k) <= 2 * R() for s in range(nS) for k in range(dim))
assert all(sum(coord(s, k) * stride(k) for k in range(dim)) == s for s in range(nS))
assert all(axis(g, k) < dim and unaxis(g, axis(g, k)) == k for g in range(nG()) for k in range(dim))
assert all(rot(g, s) < nS and coord(rot(g, s), k) == (coord(s, axis(g, k)) if flip(g, k) == 0 else 2 * R() - coord(s, axis(g, k)))
           for g in range(nG()) for s in range(nS) for k in range(dim))
assert all(nS <= minus(s, t) or coord(minus(s, t), k) + coord(t, k) == coord(s, k) + R() for s in range(nS) for t in range(nS) for k in range(dim))
assert all(nS <= step(s, e) or coord(step(s, e), k) + (1 if e == dim + k else 0) == coord(s, k) + (1 if e == k else 0)
           for s in range(nS) for e in range(dim + dim) for k in range(dim))

# ---- Multisets of sites. Each is an earlier one with a last site added.
def nM() -> Nat: ...
def parentStep(a: Nat) -> Nat: ...
@table(nM() + 1)
def parent(j: Nat) -> Nat:
    i = j - 1
    return 0 if j == 0 else parent(j - 1) + parentStep(i)
def last(a: Nat) -> Nat: ...
@table(nM())
def size(a: Nat) -> Nat:
    return size(parent(a)) + 1 if parent(a) < a else 0
@table(nM(), 16)
def el(a: Nat, p: Nat) -> Nat:
    return (last(a) if p + 1 == size(a) else el(parent(a), p)) if parent(a) < a else 0
def cntTo(n: Nat, a: Nat, s: Nat) -> Nat:  # (*)
    return 0 if n == 0 else cntTo(n - 1, a, s) + (1 if s == el(a, n - 1) else 0)
def cnt(a: Nat, s: Nat) -> Nat:  # (*)
    return cntTo(size(a), a, s)
# The last i below nM() whose key is at most x.
def findChildIn(depth: Nat, lo: Nat, hi: Nat, x: Nat) -> Nat:
    i = (lo + hi) // 2
    return lo if depth == 0 else lo if hi <= lo + 1 else findChildIn(depth - 1, i, hi, x) if (parent(i) * nS + last(i)) <= x else findChildIn(depth - 1, lo, i, x)
def findChild(x: Nat) -> Nat:
    return findChildIn(40, 0, nM(), x)
def dropAt(n: Nat, a: Nat, p: Nat) -> Nat:
    return 0 if n == 0 else dropAt(n - 1, a, p) if n == p + 1 else findChild(dropAt(n - 1, a, p) * nS + el(a, n - 1))
@table(nM(), 16)
def without(a: Nat, p: Nat) -> Nat:
    return dropAt(size(a), a, p) if p < size(a) else a
def place(n: Nat, a: Nat, s: Nat) -> Nat:
    return 15 if n == 0 else n - 1 if el(a, n - 1) == s else place(n - 1, a, s)
def drop(a: Nat, s: Nat) -> Nat:
    return without(a, place(size(a), a, s))
def putIn(n: Nat, a: Nat, s: Nat) -> Nat:
    return 0 if n == 0 else findChild(a * nS + s) if last(a) <= s else findChild(putIn(n - 1, parent(a), s) * nS + last(a))
def put(a: Nat, s: Nat) -> Nat:
    return putIn(17, a, s)
# (*) Zero if a is b with the site s added.
def badCons(a: Nat, s: Nat, b: Nat) -> Nat:
    return (0 if a < nM() and b < nM() and s < nS and size(a) == size(b) + 1 else 1) + sum(
        0 if cnt(a, el(a, p)) == cnt(b, el(a, p)) + (1 if el(a, p) == s else 0) else 1 for p in range(size(a)))
assert size(0) == 0
assert all(badCons(a, el(a, p), drop(a, el(a, p))) == 0 for a in range(nM()) for p in range(size(a)))
def hits(n: Nat, g: Nat, t: Nat, a: Nat, s: Nat) -> Nat:  # (*)
    return 0 if n == 0 else hits(n - 1, g, t, a, s) + (1 if s == act(g, t, el(a, n - 1)) else 0)
# (*) Zero if the rotation g takes a to b.
def badTurn(g: Nat, a: Nat, b: Nat) -> Nat:
    return (0 if size(b) == size(a) else 1) + sum(0 if el(b, p) < nS and cnt(b, el(b, p)) == hits(size(a), g, origin, a, el(b, p)) else 1 for p in range(size(b)))

# ---- Wick's theorem. The bits of t say which of the first n sites of a are contracted with v.
def wick(n: Nat, a: Nat, v: Nat, t: Nat) -> Nat:  # (*)
    return 1 if n == 0 else wick(n - 1, a, v, t // 2) if t % 2 == 0 else 0 if cnt(v, el(a, n - 1)) == 0 else cnt(v, el(a, n - 1)) * wick(n - 1, a, drop(v, el(a, n - 1)), t // 2)
def rest(n: Nat, a: Nat, v: Nat, t: Nat) -> Nat:  # (*)
    return v if n == 0 else rest(n - 1, a, v if t % 2 == 0 else drop(v, el(a, n - 1)), t // 2)

# ---- Families of words. Kind 0 is a Gram matrix, and kind 1 a matrix of H - E. Family 0 has the equations of motion.
def nF() -> Nat: ...
def kind(f: Nat) -> Nat: ...
def rows(f: Nat) -> Nat: ...
def order(f: Nat) -> Nat: ...
def mult(g: Nat, k: Nat) -> Nat: ...
def creators(i: Nat) -> Nat: ...
def annihilators(i: Nat) -> Nat: ...
@table(nF() + 1)
def row0(j: Nat) -> Nat:
    i = j - 1
    return 0 if j == 0 else row0(j - 1) + rows(i)
nR = row0(nF())
# The last i below nF() whose key is at most x.
def famAtIn(depth: Nat, lo: Nat, hi: Nat, x: Nat) -> Nat:
    i = (lo + hi) // 2
    return lo if depth == 0 else lo if hi <= lo + 1 else famAtIn(depth - 1, i, hi, x) if (row0(i)) <= x else famAtIn(depth - 1, lo, i, x)
def famAt(x: Nat) -> Nat:
    return famAtIn(40, 0, nF(), x)
@table(nR)
def famOf(i: Nat) -> Nat:
    return famAt(i)
def turn(n: Nat, g: Nat, a: Nat) -> Nat:
    return 0 if n == 0 else put(turn(n - 1, g, a), rot(g, el(a, n - 1)))
@table(nR, nG(), 2)
def words(i: Nat, g: Nat, side: Nat) -> Nat:
    a = creators(i) if side == 0 else annihilators(i)
    return turn(size(a), g, a) if g < order(famOf(i)) else 0
def wordA(f: Nat, r: Nat, g: Nat) -> Nat:
    return words(row0(f) + r, g, 0)
def wordB(f: Nat, r: Nat, g: Nat) -> Nat:
    return words(row0(f) + r, g, 1)
assert all(mult(g, 0) == g and all(mult(g, k) < order(f) and all(mult(g, k) != mult(g, l) for l in range(k)) for k in range(order(f)))
           for f in range(nF()) for g in range(order(f)))
assert all(f == 0 or all(badTurn(g, wordA(f, r, k), wordA(f, r, mult(g, k))) == 0 and badTurn(g, wordB(f, r, k), wordB(f, r, mult(g, k))) == 0
           for r in range(rows(f)) for g in range(order(f)) for k in range(order(f))) for f in range(nF()))

# (*) The terms of a commutator with H: for each site of the word, the hops, the repulsion and a multiple of the word itself.
nE = dim + dim + 2
def hamC(a: Nat, x: Nat, e: Nat) -> Real:
    return -1 if e < dim + dim else U if e == dim + dim else U / 2 * (real(cnt(a, x)) - 1) - mu()
def hamA(a: Nat, x: Nat, e: Nat) -> Nat:
    return put(drop(a, x), step(x, e)) if e < dim + dim else put(a, x) if e == dim + dim else a
def hamB(b: Nat, x: Nat, e: Nat) -> Nat:
    return put(b, x) if e == dim + dim else b
def badHam(a: Nat, b: Nat) -> Nat:
    return (0 if a < nM() else 1) + sum(badCons(put(a, el(a, p)), el(a, p), a) + badCons(put(b, el(a, p)), el(a, p), b) + sum(
        badCons(put(drop(a, el(a, p)), step(el(a, p), e)), step(el(a, p), e), drop(a, el(a, p))) for e in range(dim + dim)) for p in range(size(a)))
def parts(f: Nat, a: Nat, b: Nat) -> Nat:
    return 1 if kind(f) == 0 else size(a) * nE + size(b) * nE
def partC(f: Nat, a: Nat, b: Nat, j: Nat) -> Real:
    return 1 if kind(f) == 0 else hamC(a, el(a, j // nE), j % nE) if j < size(a) * nE else -hamC(b, el(b, (j - size(a) * nE) // nE), (j - size(a) * nE) % nE)
def partA(f: Nat, a: Nat, b: Nat, j: Nat) -> Nat:
    return a if kind(f) == 0 else hamA(a, el(a, j // nE), j % nE) if j < size(a) * nE else hamB(a, el(b, (j - size(a) * nE) // nE), (j - size(a) * nE) % nE)
def partB(f: Nat, a: Nat, b: Nat, j: Nat) -> Nat:
    return b if kind(f) == 0 else hamB(b, el(a, j // nE), j % nE) if j < size(a) * nE else hamA(b, el(b, (j - size(a) * nE) // nE), (j - size(a) * nE) % nE)
assert all(kind(f) == 0 or badHam(wordA(f, r, 0), wordB(f, r, 0)) == 0 and badHam(wordB(f, r, 0), wordA(f, r, 0)) == 0 for f in range(nF()) for r in range(rows(f)))

# ---- One list of all pairs: family, row, term of the commutator, column and rotation.
def cols(f: Nat, r: Nat) -> Nat:  # (*)
    return 1 if f == 0 else r + 1
@table(nR + 1)
def pair0(j: Nat) -> Nat:
    i = j - 1
    return 0 if j == 0 else pair0(j - 1) + parts(famOf(i), words(i, 0, 0), words(i, 0, 1)) * cols(famOf(i), i - row0(famOf(i))) * order(famOf(i))
nP = pair0(nR)
# The last i below nR whose key is at most x.
def rowAtIn(depth: Nat, lo: Nat, hi: Nat, x: Nat) -> Nat:
    i = (lo + hi) // 2
    return lo if depth == 0 else lo if hi <= lo + 1 else rowAtIn(depth - 1, i, hi, x) if (pair0(i)) <= x else rowAtIn(depth - 1, lo, i, x)
def rowAt(x: Nat) -> Nat:
    return rowAtIn(40, 0, nR, x)
def pairAt(f: Nat, r: Nat, j: Nat, c: Nat, k: Nat) -> Nat:
    return pair0(row0(f) + r) + (j * cols(f, r) + c) * order(f) + k
@table(nP)
def pairCode(i: Nat) -> Nat:
    u = rowAt(i)
    f = famOf(u)
    v = (i - pair0(u)) // order(f)
    return ((u * 256 + v // cols(f, u - row0(f))) * 65536 + v % cols(f, u - row0(f))) * 64 + (i - pair0(u)) % order(f)
def pRow(i: Nat) -> Nat:
    return pairCode(i) // 1073741824
def pF(i: Nat) -> Nat:
    return famOf(pRow(i))
def pR(i: Nat) -> Nat:
    return pRow(i) - row0(pF(i))
def pJ(i: Nat) -> Nat:
    return pairCode(i) // 4194304 % 256
def pC(i: Nat) -> Nat:
    return pairCode(i) // 64 % 65536
def pK(i: Nat) -> Nat:
    return pairCode(i) % 64
def colA(f: Nat, c: Nat, k: Nat) -> Nat:  # (*)
    return 0 if f == 0 else wordA(f, c, k)
def colB(f: Nat, c: Nat, k: Nat) -> Nat:  # (*)
    return 0 if f == 0 else wordB(f, c, k)
@table(nP, 4)
def four(i: Nat, s: Nat) -> Nat:  # (*)
    return (partA(pF(i), wordA(pF(i), pR(i), 0), wordB(pF(i), pR(i), 0), pJ(i)) if s == 0 else partB(pF(i), wordA(pF(i), pR(i), 0), wordB(pF(i), pR(i), 0), pJ(i)) if s == 1
            else colA(pF(i), pC(i), pK(i)) if s == 2 else colB(pF(i), pC(i), pK(i)))
assert all(pairAt(f, r, j, c, k) < nP and pF(pairAt(f, r, j, c, k)) == f and pR(pairAt(f, r, j, c, k)) == r and pJ(pairAt(f, r, j, c, k)) == j
           and pC(pairAt(f, r, j, c, k)) == c and pK(pairAt(f, r, j, c, k)) == k
           for f in range(nF()) for r in range(rows(f)) for c in range(cols(f, r)) for k in range(order(f)) for j in range(parts(f, wordA(f, r, 0), wordB(f, r, 0))))
assert all(pF(i) < nF() and pR(i) < rows(pF(i)) and pC(i) < cols(pF(i), pR(i)) and pK(i) < order(pF(i)) and pJ(i) < parts(pF(i), wordA(pF(i), pR(i), 0), wordB(pF(i), pR(i), 0))
           and pairAt(pF(i), pR(i), pJ(i), pC(i), pK(i)) == i and four(i, 0) < nM() and four(i, 2) < nM() for i in range(nP))

# ---- (*) The term t of pair i is times(i, t) times a moment, whose two sides are each the sum of two multisets.
def times(i: Nat, t: Nat) -> Nat:
    return wick(size(four(i, 0)), four(i, 0), four(i, 2), t)
def left(i: Nat, t: Nat) -> Nat:
    return rest(size(four(i, 0)), four(i, 0), four(i, 2), t)
def right(i: Nat, t: Nat) -> Nat:
    return rest(size(four(i, 0)), four(i, 0), four(i, 0), t)

# Sort the terms by a hash that is the same for equivalent moments, with the highest degrees first.
def top() -> Nat: ...
def bucket0(k: Nat) -> Nat: ...
def buckets(k: Nat) -> Nat: ...
def live(n: Nat, a: Nat, v: Nat) -> Nat:
    return 1 if n == 0 else live(n - 1, a, v) + (0 if cnt(v, el(a, n - 1)) == 0 else live(n - 1, a, drop(v, el(a, n - 1))))
def nth(n: Nat, a: Nat, v: Nat, j: Nat) -> Nat:
    z = 1 if j == 0 else live(n - 1, a, v)
    return 0 if n == 0 else 2 * nth(n - 1, a, v, j) if j < z else 2 * nth(n - 1, a, drop(v, el(a, n - 1)), j - z) + 1
@table(nP + 1)
def term0(j: Nat) -> Nat:
    i = j - 1
    return 0 if j == 0 else term0(j - 1) + live(size(four(i, 0)), four(i, 0), four(i, 2))
nT = term0(nP)
# The last i below nP whose key is at most x.
def pairOfTermIn(depth: Nat, lo: Nat, hi: Nat, x: Nat) -> Nat:
    i = (lo + hi) // 2
    return lo if depth == 0 else lo if hi <= lo + 1 else pairOfTermIn(depth - 1, i, hi, x) if (term0(i)) <= x else pairOfTermIn(depth - 1, lo, i, x)
def pairOfTerm(x: Nat) -> Nat:
    return pairOfTermIn(40, 0, nP, x)
def churn(x: Nat) -> Nat:
    return (x * x + 2654435761) % 4294967291 * (x + 40503) % 4294901759
@table(2 * nS, 2)
def noise(s: Nat, side: Nat) -> Nat:
    return churn(churn(churn(4 * s + side + 977))) * 67108864 + churn(churn(churn(4 * s + side + 979))) % 67108864
@table(nM(), nG())
def corner(a: Nat, g: Nat) -> Nat:
    return min(corner(parent(a), g), rot(g, last(a))) if parent(a) < a else nS - 1
def anchor(g: Nat, a: Nat, b: Nat, c: Nat, d: Nat) -> Nat:
    return min(min(corner(a, g), corner(b, g)), min(corner(c, g), corner(d, g)))
def blend(n: Nat, g: Nat, t: Nat, a: Nat, side: Nat) -> Nat:
    return 0 if n == 0 else noise(rot(g, el(a, n - 1)) - t, side) + blend(n - 1, g, t, a, side)
# The least hash over the symmetries, with that symmetry in its last 7 bits.
def least(n: Nat, a: Nat, b: Nat, c: Nat, d: Nat) -> Nat:
    g = n - 1
    t = anchor(g, a, b, c, d)
    u = blend(size(a), g, t, a, 0) + blend(size(b), g, t, b, 0) + blend(size(c), g, t, c, 1) + blend(size(d), g, t, d, 1)
    v = blend(size(a), g, t, a, 1) + blend(size(b), g, t, b, 1) + blend(size(c), g, t, c, 0) + blend(size(d), g, t, d, 0)
    h = min(u // 128 * 128, v // 128 * 128 + 1) + 2 * g
    return h if n <= 1 else min(h, least(n - 1, a, b, c, d))
@table(nT)
def termCode(p: Nat) -> Nat:
    i = pairOfTerm(p)
    return i * 65536 + nth(size(four(i, 0)), four(i, 0), four(i, 2), p - term0(i))
@table(nT)
def termHash(p: Nat) -> Nat:
    i = termCode(p) // 65536
    t = termCode(p) % 65536
    return least(nG(), four(i, 1), left(i, t), right(i, t), four(i, 3))
def termDegree(p: Nat) -> Nat:
    return size(four(termCode(p) // 65536, 1)) + size(left(termCode(p) // 65536, termCode(p) % 65536))
@table(nT)
def sorted0(p: Nat) -> Nat:
    k = termDegree(p)
    return (bucket0(k) + termHash(p) // 128 % buckets(k)) * 4294967296 + p
nChunks = (nT + 191) // 192
@table(8)
def byte(k: Nat) -> Nat:
    return 256 ** k
def digit0(p: Nat) -> Nat:
    return sorted0(p) // 4294967296 % 128
@table(nChunks, 16)
def tally0(c: Nat, d: Nat) -> Nat:
    return sum(byte(digit0(192 * c + j) % 8) * (1 if digit0(192 * c + j) // 8 == d else 0) for j in range(min(192, nT - 192 * c)))
@table(128 * nChunks + 1)
def before0(j: Nat) -> Nat:
    i = j - 1
    return 0 if j == 0 else before0(j - 1) + tally0(i % nChunks, i // nChunks // 8) // byte(i // nChunks % 8) % 256
# The last i below 128 * nChunks whose key is at most x.
def chunkAt0In(depth: Nat, lo: Nat, hi: Nat, x: Nat) -> Nat:
    i = (lo + hi) // 2
    return lo if depth == 0 else lo if hi <= lo + 1 else chunkAt0In(depth - 1, i, hi, x) if (before0(i)) <= x else chunkAt0In(depth - 1, lo, i, x)
def chunkAt0(x: Nat) -> Nat:
    return chunkAt0In(40, 0, 128 * nChunks, x)
def scan0(n: Nat, p: Nat, d: Nat, j: Nat) -> Nat:
    return 0 if n == 0 else sorted0(p) if j == 0 and digit0(p) == d else scan0(n - 1, p + 1, d, j - (1 if digit0(p) == d else 0))
@table(nT)
def sorted1(q: Nat) -> Nat:
    i = chunkAt0(q)
    return scan0(192, i % nChunks * 192, i // nChunks, q - before0(i))
# Left out here: 42 repetitive lines, which define digit1, tally1, before1, chunkAt1In, chunkAt1, scan1, sorted2, digit2, tally2, before2, chunkAt2In, chunkAt2 and more.

# The last i below nT + 1 whose key is at most x.
def lastBelowIn(depth: Nat, lo: Nat, hi: Nat, x: Nat) -> Nat:
    i = (lo + hi) // 2
    return lo if depth == 0 else lo if hi <= lo + 1 else lastBelowIn(depth - 1, i, hi, x) if (0 if i == 0 else sorted3(i - 1) // 4294967296 + 1) <= x else lastBelowIn(depth - 1, lo, i, x)
def lastBelow(x: Nat) -> Nat:
    return lastBelowIn(40, 0, nT + 1, x)
@table(2097153)
def begin(b: Nat) -> Nat:
    return lastBelow(b)
def termAt(q: Nat) -> Nat:
    return sorted3(q) % 4294967296
def hashAt(q: Nat) -> Nat:
    return termHash(termAt(q)) // 128
# Within a bucket, find the distinct hashes in increasing order.
def smallest(depth: Nat, q: Nat, n: Nat, h: Nat) -> Nat:
    return 0 if depth == 0 else (hashAt(q) if n == 1 and h <= hashAt(q) else 1000000000000000000) if n <= 1 else min(
        smallest(depth - 1, q, n // 2, h), smallest(depth - 1, q + n // 2, n - n // 2, h))
def following(b: Nat, h: Nat) -> Nat:
    return smallest(40, begin(b), begin(b + 1) - begin(b), h)
def distinct(n: Nat, b: Nat, h: Nat) -> Nat:
    x = following(b, h)
    return 0 if n == 0 else 0 if x == 1000000000000000000 else 1 + distinct(n - 1, b, x + 1)
def nthHash(n: Nat, b: Nat) -> Nat:
    return following(b, 0) if n == 0 else following(b, nthHash(n - 1, b) + 1)
@table(2097152)
def variety(b: Nat) -> Nat:
    return distinct(1000, b, 0)
@table(2097152 + 1)
def moment0(j: Nat) -> Nat:
    i = j - 1
    return 0 if j == 0 else moment0(j - 1) + variety(i)
nW = moment0(2097152)
# The last i below 2097152 whose key is at most x.
def bucketAtIn(depth: Nat, lo: Nat, hi: Nat, x: Nat) -> Nat:
    i = (lo + hi) // 2
    return lo if depth == 0 else lo if hi <= lo + 1 else bucketAtIn(depth - 1, i, hi, x) if (moment0(i)) <= x else bucketAtIn(depth - 1, lo, i, x)
def bucketAt(x: Nat) -> Nat:
    return bucketAtIn(40, 0, 2097152, x)
@table(nW)
def bucketOf(w: Nat) -> Nat:
    return bucketAt(w)
@table(nW)
def hashOf(w: Nat) -> Nat:
    return nthHash(w - moment0(bucketOf(w)), bucketOf(w))
def lookup(k: Nat, h: Nat) -> Nat:
    b = bucket0(k) + h % buckets(k)
    return moment0(b) + sum(1 if hashOf(moment0(b) + j) < h else 0 for j in range(variety(b)))
# Position q of the sorted list holds the term maskAt(q) of the pair pairIn(q), which belongs to the moment momentAt(q).
@table(nT)
def momentAt(q: Nat) -> Nat:
    b = sorted3(q) // 4294967296
    h = hashAt(q)
    return moment0(b) + sum(1 if hashOf(moment0(b) + j) < h else 0 for j in range(variety(b)))
def pairIn(q: Nat) -> Nat:
    return termCode(termAt(q)) // 65536
def maskAt(q: Nat) -> Nat:
    return termCode(termAt(q)) % 65536
def start(w: Nat) -> Nat:
    return begin(bucketOf(w))
def span(w: Nat) -> Nat:
    return begin(bucketOf(w) + 1) - begin(bucketOf(w))
def earlier(n: Nat, a: Nat, v: Nat, t: Nat) -> Nat:
    return 0 if n == 0 else 0 if t == 0 else earlier(n - 1, a, v, t // 2) if t % 2 == 0 else live(n - 1, a, v) + earlier(n - 1, a, drop(v, el(a, n - 1)), t // 2)
# The last i below nT whose key is at most x.
def sortedAtIn(depth: Nat, lo: Nat, hi: Nat, x: Nat) -> Nat:
    i = (lo + hi) // 2
    return lo if depth == 0 else lo if hi <= lo + 1 else sortedAtIn(depth - 1, i, hi, x) if (sorted3(i)) <= x else sortedAtIn(depth - 1, lo, i, x)
def sortedAt(x: Nat) -> Nat:
    return sortedAtIn(40, 0, nT, x)
def position(i: Nat, t: Nat) -> Nat:
    x = sorted0(term0(i) + earlier(size(four(i, 0)), four(i, 0), four(i, 2), t))
    return sortedAtIn(40, begin(x // 4294967296), begin(x // 4294967296 + 1), x)
def firstOf(depth: Nat, q: Nat, n: Nat, w: Nat) -> Nat:
    return 0 if depth == 0 else (q if momentAt(q) == w else nT) if n <= 1 else min(firstOf(depth - 1, q, n // 2, w), firstOf(depth - 1, q + n // 2, n - n // 2, w))
@table(nW)
def example(w: Nat) -> Nat:
    return termAt(firstOf(40, start(w), span(w), w))
@table(nW)
def degree(w: Nat) -> Nat:
    return termDegree(example(w))
@table(nW + 1)
def site0(j: Nat) -> Nat:
    i = j - 1
    return 0 if j == 0 else site0(j - 1) + 2 * degree(i)
# The last i below nW whose key is at most x.
def ownerAtIn(depth: Nat, lo: Nat, hi: Nat, x: Nat) -> Nat:
    i = (lo + hi) // 2
    return lo if depth == 0 else lo if hi <= lo + 1 else ownerAtIn(depth - 1, i, hi, x) if (site0(i)) <= x else ownerAtIn(depth - 1, lo, i, x)
def ownerAt(x: Nat) -> Nat:
    return ownerAtIn(40, 0, nW, x)
@table(site0(nW))
def sites(x: Nat) -> Nat:
    w = ownerAt(x)
    p = (x - site0(w)) // 2
    i = termCode(example(w)) // 65536
    t = termCode(example(w)) % 65536
    h = termHash(example(w)) % 128
    a = four(i, 1) if (x + h) % 2 == 0 else right(i, t)
    b = left(i, t) if (x + h) % 2 == 0 else four(i, 3)
    return act(h // 2, anchor(h // 2, four(i, 1), left(i, t), right(i, t), four(i, 3)), el(a, p) if p < size(a) else el(b, p - size(a)))
def site(w: Nat, side: Nat, p: Nat) -> Nat:
    return sites(site0(w) + 2 * p + side)
def siteCnt(n: Nat, w: Nat, side: Nat, s: Nat) -> Nat:  # (*)
    return 0 if n == 0 else siteCnt(n - 1, w, side, s) + (1 if s == site(w, side, n - 1) else 0)
# (*) Zero if a symmetry takes a + b to one side of the moment w.
def badSide(g: Nat, t: Nat, a: Nat, b: Nat, w: Nat, side: Nat) -> Nat:
    return (0 if degree(w) == size(a) + size(b) else 1) + sum(
        0 if site(w, side, p) < nS and siteCnt(degree(w), w, side, site(w, side, p)) == hits(size(a), g, t, a, site(w, side, p)) + hits(size(b), g, t, b, site(w, side, p)) else 1
        for p in range(degree(w)))
def badMatch(h: Nat, a: Nat, b: Nat, c: Nat, d: Nat, w: Nat) -> Nat:  # (*)
    return (0 if w < nW else 1) + badSide(h // 2, anchor(h // 2, a, b, c, d), a, b, w, h % 2) + badSide(h // 2, anchor(h // 2, a, b, c, d), c, d, w, 1 - h % 2)
def symmetryAt(q: Nat) -> Nat:
    return termHash(termAt(q)) % 128
def badTerm(i: Nat, t: Nat, q: Nat) -> Nat:  # (*)
    return (0 if q < nT and pairIn(q) == i and maskAt(q) == t else 1) + badMatch(symmetryAt(q), four(i, 1), left(i, t), right(i, t), four(i, 3), momentAt(q))
assert all(times(i, t) == 0 or badTerm(i, t, position(i, t)) == 0 for i in range(nP) for t in range(2 ** size(four(i, 0))))
assert sum(1 if times(i, t) != 0 else 0 for i in range(nP) for t in range(2 ** size(four(i, 0)))) == nT
assert all(momentAt(q) < nW and start(momentAt(q)) <= q and q < start(momentAt(q)) + span(momentAt(q)) for q in range(nT))
assert all(start(w) + span(w) <= nT and degree(w) < top() for w in range(nW))

# ---- The energy, less a small multiple cap(k) of each power of the occupation.
def cap(k: Nat) -> Real: ...
@table(top() + 1)
def pile(k: Nat) -> Nat:
    return 0 if k == 0 else put(pile(k - 1), origin)
def symmetry(a: Nat, b: Nat) -> Nat:
    return least(nG(), a, 0, b, 0) % 128
@table(top())
def pileW(k: Nat) -> Nat:
    return lookup(k, least(nG(), pile(k), 0, pile(k), 0) // 128)
@table(dim + dim)
def hopW(e: Nat) -> Nat:
    return lookup(1, least(nG(), put(0, step(origin, e)), 0, pile(1), 0) // 128)
assert 2 < top() and pile(0) == 0 and kind(0) == 1
assert all(badCons(pile(k + 1), origin, pile(k)) == 0 and badMatch(symmetry(pile(k), pile(k)), pile(k), 0, pile(k), 0, pileW(k)) == 0 for k in range(top()))
assert all(badCons(put(0, step(origin, e)), step(origin, e), 0) == 0
           and badMatch(symmetry(put(0, step(origin, e)), pile(1)), put(0, step(origin, e)), 0, pile(1), 0, hopW(e)) == 0 for e in range(dim + dim))
@table(top(), top())
def stirling(n: Nat, k: Nat) -> Nat:  # (*)
    return (1 if k == 0 else 0) if n == 0 else 0 if k == 0 else k * stirling(n - 1, k) + stirling(n - 1, k - 1)
def energyAt(w: Nat) -> Real:  # (*)
    return (U / 2 if w == pileW(2) else 0) - (mu() if w == pileW(1) else 0) - sum(real(1) if w == hopW(e) else 0 for e in range(dim + dim))
# (*) A product of occupations is on average at most what it would be if they were all equal. The moment w uses this if boxAt(w) isn't 0.
def nBoxes() -> Nat: ...
def boxSet(i: Nat) -> Nat: ...
def boxWeight(i: Nat) -> Real: ...
@table(nBoxes())
def boxW(i: Nat) -> Nat:
    return lookup(size(boxSet(i)), least(nG(), boxSet(i), 0, boxSet(i), 0) // 128)
@table(nW)
def boxAt(w: Nat) -> Nat:
    return sum(i if boxW(i) == w else 0 for i in range(nBoxes())) if sum(site(w, 0, p) for p in range(degree(w))) == sum(site(w, 1, p) for p in range(degree(w))) else 0
@table(top(), nBoxes(), top())
def merged(p: Nat, i: Nat, j: Nat) -> Real:  # (*)
    return (real(1) if j == 0 else 0) if p == 0 else (0 if j == 0 else merged(p - 1, i, j - 1)) + (real(j) - cntTo(p - 1, boxSet(i), el(boxSet(i), p - 1))) * merged(p - 1, i, j)
assert all(boxAt(w) == 0 or 0 <= boxWeight(boxAt(w)) and boxSet(boxAt(w)) < nM() and size(boxSet(boxAt(w))) < top()
           and badMatch(symmetry(boxSet(boxAt(w)), boxSet(boxAt(w))), boxSet(boxAt(w)), 0, boxSet(boxAt(w)), 0, w) == 0 for w in range(nW))
@table(top())
def load(j: Nat) -> Real:  # (*)
    return sum(0 if boxAt(w) == 0 else boxWeight(boxAt(w)) * merged(size(boxSet(boxAt(w))), boxAt(w), j) for w in range(nW))
def boxes(w: Nat) -> Real:  # (*)
    return sum(load(j) if w == pileW(j) else 0 for j in range(top())) - (0 if boxAt(w) == 0 else boxWeight(boxAt(w)))
def target(w: Nat) -> Real:  # (*)
    return energyAt(w) + (mu() * rho - bound if w == pileW(0) else 0) - sum(
        cap(k) * sum(stirling(k, j) if w == pileW(j) else 0 for j in range(k + 1)) for k in range(top()))

# ---- The certificate. Each family has nB symmetry blocks, in which the word (r, g) adds weight(...) to the vector slot(...).
def nB() -> Nat: ...
def copies(b: Nat) -> Nat: ...
def shape(i: Nat) -> Nat: ...
def shapeCount(s: Nat, b: Nat) -> Nat: ...
def shapeOrbit(s: Nat) -> Nat: ...
def shapeSlot(s: Nat, b: Nat, g: Nat) -> Nat: ...
def shapeWeight(s: Nat, b: Nat, g: Nat) -> Real: ...
def shapeLead(s: Nat, b: Nat, v: Nat) -> Nat: ...
def scale(i: Nat) -> Real: ...
def blocks(f: Nat) -> Nat: ...
def block0(f: Nat) -> Nat: ...
def multiplier(r: Nat) -> Real: ...
# Families of role 1 are repaired so that the residuals of roles 0 and 1 cancel. Those of role 2 bound the powers of the occupation.
def role(f: Nat) -> Nat: ...
def margin(x: Nat) -> Real: ...
def rank(x: Nat) -> Nat: ...
def unit(x: Nat) -> Real: ...
def width(c: Nat) -> Nat: ...
def rowWidth(x: Nat) -> Nat: ...
def lowBits(i: Nat) -> Nat: ...
def highBits(i: Nat) -> Nat: ...
nV = nR - rows(0)
def rep(f: Nat, r: Nat) -> Nat:
    return row0(f) + r - rows(0)
@table(nB(), nV + 1)
def vec0(b: Nat, i: Nat) -> Nat:
    return 0 if i == 0 else vec0(b, i - 1) + shapeCount(shape(i - 1), b)
def extent(f: Nat, b: Nat) -> Nat:
    return vec0(b, rep(f, rows(f))) - vec0(b, rep(f, 0))
@table(nV, nB(), nG())
def slots(i: Nat, b: Nat, g: Nat) -> Nat:
    return 0 if shapeCount(shape(i), b) == 0 else vec0(b, i) - vec0(b, rep(famOf(i + rows(0)), 0)) + shapeSlot(shape(i), b, g)
def slot(f: Nat, b: Nat, r: Nat, g: Nat) -> Nat:
    return slots(rep(f, r), b, g)
def weight(f: Nat, b: Nat, r: Nat, g: Nat) -> Real:
    return shapeWeight(shape(rep(f, r)), b, g)
nX = block0(nF())
# The last i below nF() whose key is at most x.
def blockFamIn(depth: Nat, lo: Nat, hi: Nat, x: Nat) -> Nat:
    i = (lo + hi) // 2
    return lo if depth == 0 else lo if hi <= lo + 1 else blockFamIn(depth - 1, i, hi, x) if (block0(i)) <= x else blockFamIn(depth - 1, lo, i, x)
def blockFam(x: Nat) -> Nat:
    return blockFamIn(40, 0, nF(), x)
@table(nX)
def sideOf(x: Nat) -> Nat:
    return extent(blockFam(x), x - block0(blockFam(x)))
@table(nX + 1)
def line0(j: Nat) -> Nat:
    i = j - 1
    return 0 if j == 0 else line0(j - 1) + sideOf(i)
@table(nX + 1)
def column0(j: Nat) -> Nat:
    i = j - 1
    return 0 if j == 0 else column0(j - 1) + rank(i)
@table(nX + 1)
def number0(j: Nat) -> Nat:
    i = j - 1
    return 0 if j == 0 else number0(j - 1) + sideOf(i) * rank(i)
@table(nX + 1)
def entry0(j: Nat) -> Nat:
    i = j - 1
    return 0 if j == 0 else entry0(j - 1) + max(1, sideOf(i) * (sideOf(i) + 1) // 2)
# The last i below nX whose key is at most x.
def numberBlockIn(depth: Nat, lo: Nat, hi: Nat, x: Nat) -> Nat:
    i = (lo + hi) // 2
    return lo if depth == 0 else lo if hi <= lo + 1 else numberBlockIn(depth - 1, i, hi, x) if (number0(i)) <= x else numberBlockIn(depth - 1, lo, i, x)
def numberBlock(x: Nat) -> Nat:
    return numberBlockIn(40, 0, nX, x)
# The last i below nX whose key is at most x.
def entryBlockIn(depth: Nat, lo: Nat, hi: Nat, x: Nat) -> Nat:
    i = (lo + hi) // 2
    return lo if depth == 0 else lo if hi <= lo + 1 else entryBlockIn(depth - 1, i, hi, x) if (entry0(i)) <= x else entryBlockIn(depth - 1, lo, i, x)
def entryBlock(x: Nat) -> Nat:
    return entryBlockIn(40, 0, nX, x)
# The last i below 65536 whose key is at most x.
def triangleRowIn(depth: Nat, lo: Nat, hi: Nat, x: Nat) -> Nat:
    i = (lo + hi) // 2
    return lo if depth == 0 else lo if hi <= lo + 1 else triangleRowIn(depth - 1, i, hi, x) if (i * (i + 1) // 2) <= x else triangleRowIn(depth - 1, lo, i, x)
def triangleRow(x: Nat) -> Nat:
    return triangleRowIn(40, 0, 65536, x)
# The factors are packed: the low bits of each number end to end, and the rest in two bytes that compress well.
def topBits(i: Nat) -> Nat: ...
def bitsOf(i: Nat) -> Nat:
    x = numberBlock(i)
    return width(column0(x) + (i - number0(x)) % rank(x)) + rowWidth(line0(x) + (i - number0(x)) // rank(x)) - 64
@table(number0(nX) + 1)
def bit0(j: Nat) -> Nat:
    i = j - 1
    return 0 if j == 0 else bit0(j - 1) + bitsOf(i)
def stepCount(c: Nat) -> Nat: ...
def offset(c: Nat) -> Nat: ...
def wide(x: Nat) -> Nat: ...
# The factor in multiples of unit(x), plus an offset for its column. All but the first wide(x) columns multiply as whole numbers.
@table(number0(nX))
def factor(i: Nat) -> Nat:
    x = numberBlock(i)
    c = column0(x) + (i - number0(x)) % rank(x)
    low = sum(lowBits(bit0(i) // 8 + k) * byte(k) for k in range(8)) // 2 ** (bit0(i) % 8) % 2 ** bitsOf(i)
    z = (highBits(i) + 256 * topBits(i)) * 2 ** bitsOf(i) + low
    return offset(c) + z // 2 * stepCount(c) if z % 2 == 0 else offset(c) - (z + 1) // 2 * stepCount(c)
# The last i below nX whose key is at most x.
def lineBlockIn(depth: Nat, lo: Nat, hi: Nat, x: Nat) -> Nat:
    i = (lo + hi) // 2
    return lo if depth == 0 else lo if hi <= lo + 1 else lineBlockIn(depth - 1, i, hi, x) if (line0(i)) <= x else lineBlockIn(depth - 1, lo, i, x)
def lineBlock(x: Nat) -> Nat:
    return lineBlockIn(40, 0, nX, x)
@table(line0(nX))
def excess(y: Nat) -> Real:
    x = lineBlock(y)
    c = column0(x) + wide(x)
    return sum(offset(c + l) * (factor(number0(x) + (y - line0(x)) * rank(x) + wide(x) + l) - offset(c + l) / 2) for l in range(rank(x) - wide(x)))
def product(x: Nat, i: Nat, j: Nat) -> Real:
    p = number0(x) + i * rank(x)
    q = number0(x) + j * rank(x)
    w = wide(x)
    return unit(x) * unit(x) * (sum((real(factor(p + l)) - offset(column0(x) + l)) * (real(factor(q + l)) - offset(column0(x) + l)) for l in range(w))
        + (sum(factor(p + w + l) * factor(q + w + l) for l in range(rank(x) - w)) - excess(line0(x) + i) - excess(line0(x) + j)))
@table(line0(nX))
def lineOwner(y: Nat) -> Nat:
    x = lineBlock(y)
    f = blockFam(x)
    return sum(1 if vec0(x - block0(f), rep(f, r + 1)) - vec0(x - block0(f), rep(f, 0)) <= y - line0(x) else 0 for r in range(rows(f)))
def entryAt(f: Nat, b: Nat, i: Nat, j: Nat) -> Nat:
    return entry0(block0(f) + b) + i * (i + 1) // 2 + j
# The rounded low-rank matrix, plus a margin.
@table(entry0(nX))
def rough(e: Nat) -> Real:
    x = entryBlock(e)
    i = triangleRow(e - entry0(x))
    j = e - entry0(x) - i * (i + 1) // 2
    return 1 if sideOf(x) == 0 else product(x, i, j) + (margin(x) if i == j else 0)
def cosets(b: Nat) -> Nat: ...
def coset(b: Nat, j: Nat) -> Nat: ...
def roughTerm(f: Nat, b: Nat, r: Nat, g: Nat, c: Nat, h: Nat) -> Real:
    return weight(f, b, r, g) * weight(f, b, c, h) * rough(entryAt(f, b, max(slot(f, b, r, g), slot(f, b, c, h)), min(slot(f, b, r, g), slot(f, b, c, h))))
def roughPair(i: Nat) -> Real:
    f = pF(i)
    r = pR(i)
    c = pC(i)
    return 0 if role(f) == 2 else partC(f, wordA(f, r, 0), wordB(f, r, 0), pJ(i)) * (multiplier(r) if f == 0 else (1 if c == r else 2) * order(f) * scale(rep(f, r)) * scale(rep(f, c)) * sum(
        roughTerm(f, b, r, 0, c, pK(i)) if cosets(b) == 1 or order(f) == 1 else sum(roughTerm(f, b, r, coset(b, j), c, mult(coset(b, j), pK(i))) for j in range(cosets(b))) / cosets(b)
        for b in range(blocks(f))))
@table(nV)
def heft(i: Nat) -> Real:
    return scale(i) * scale(i) * shapeOrbit(shape(i))
def share(i: Nat) -> Real:
    return heft(rep(pF(i), pR(i))) * heft(rep(pF(i), pC(i))) * (1 if pC(i) == pR(i) else 2)
@table(nP)
def leading(i: Nat) -> Nat:
    return lookup(size(four(i, 1)) + size(four(i, 2)), termHash(term0(i)) // 128)
@table(nW)
def stiffness(w: Nat) -> Real:
    return sum(share(pairIn(start(w) + j)) if momentAt(start(w) + j) == w and maskAt(start(w) + j) == 0 and role(pF(pairIn(start(w) + j))) == 1 else 0 for j in range(span(w)))
@table(nW)
def defect(w: Nat) -> Real:
    return energyAt(w) - boxes(w) - sum(roughPair(pairIn(start(w) + j)) * times(pairIn(start(w) + j), maskAt(start(w) + j)) if momentAt(start(w) + j) == w else 0 for j in range(span(w)))
# Spread each moment's defect over the entries that lead with it, from the highest degree down.
def above(w: Nat, q: Nat) -> Nat:
    return leading(pairIn(q)) if momentAt(q) == w and maskAt(q) != 0 and role(pF(pairIn(q))) == 1 else nW
@table(nW)
def repair(w: Nat) -> Real:
    spill = sum(repair(above(w, start(w) + j)) * share(pairIn(start(w) + j)) * times(pairIn(start(w) + j), maskAt(start(w) + j)) if above(w, start(w) + j) < w else 0 for j in range(span(w)))
    return (defect(w) - spill) / stiffness(w) if 0 < degree(w) and 0 < stiffness(w) else 0
@table(entry0(nX))
def entries(e: Nat) -> Real:
    x = entryBlock(e)
    i = triangleRow(e - entry0(x))
    j = e - entry0(x) - i * (i + 1) // 2
    f = blockFam(x)
    b = x - block0(f)
    r = 0 if sideOf(x) == 0 else lineOwner(line0(x) + i)
    c = 0 if sideOf(x) == 0 else lineOwner(line0(x) + j)
    g = shapeLead(shape(rep(f, r)), b, i + vec0(b, rep(f, 0)) - vec0(b, rep(f, r)))
    d = scale(rep(f, r)) * scale(rep(f, c))
    return 1 if sideOf(x) == 0 else d * rough(e) if role(f) != 1 else d * (rough(e) + d * (copies(b) * shapeOrbit(shape(rep(f, r)))) / weight(f, b, r, g) * sum(
        weight(f, b, c, mult(g, k)) * repair(leading(pairAt(f, r, 0, c, k))) if slot(f, b, c, mult(g, k)) == j else 0 for k in range(nG())))
def Z(f: Nat, b: Nat, i: Nat, j: Nat) -> Real:  # (*)
    return entries(entryAt(f, b, max(i, j), min(i, j)))
def sizeZ(f: Nat, b: Nat) -> Nat:
    return max(1, extent(f, b))
assert all(slot(f, b, r, g) < sizeZ(f, b) for f in range(nF()) for b in range(blocks(f)) for r in range(rows(f)) for g in range(order(f)))
assert all(psd(sizeZ(f, b), lambda i, j: Z(f, b, i, j)) for f in range(nF()) for b in range(blocks(f)))

# ---- (*) The coefficient of each moment in the certificate, and what is left of the target.
def Y(f: Nat, r: Nat, c: Nat, k: Nat) -> Real:
    return multiplier(r) if f == 0 else (1 if c == r else 2) * sum(
        weight(f, b, r, g) * weight(f, b, c, mult(g, k)) * Z(f, b, slot(f, b, r, g), slot(f, b, c, mult(g, k))) for b in range(blocks(f)) for g in range(order(f)))
@table(nP)
def pairValue(i: Nat) -> Real:
    return Y(pF(i), pR(i), pC(i), pK(i)) * partC(pF(i), wordA(pF(i), pR(i), 0), wordB(pF(i), pR(i), 0), pJ(i))
@table(nW)
def total(w: Nat) -> Real:
    return sum(pairValue(pairIn(start(w) + j)) * times(pairIn(start(w) + j), maskAt(start(w) + j)) if momentAt(start(w) + j) == w else 0 for j in range(span(w)))
@table(top())
def leftover(k: Nat) -> Real:
    return show(sum(abs(target(w) - (total(w) + boxes(w))) if degree(w) == k else 0 for w in range(nW)))
assert all(leftover(k) <= cap(k) for k in range(top()))
```

The certificate's arrays, by value or by size: nBoxes = 154; boxSet: 154; boxWeight: 154; cosets = [1, 1, 2, 1, 1]; coset: 5 × 8; mu = 1.53125; R = 62; nG = 8; axis = [[0, 1], [0, 1], [0, 1], [0, 1], [1, 0], [1, 0], [1, 0], [1, 0]]; unaxis = [[0, 1], [0, 1], [0, 1], [0, 1], [1, 0], [1, 0], [1, 0], [1, 0]]; flip = [[0, 0], [0, 1], [1, 0], [1, 1], [0, 0], [0, 1], [1, 0], [1, 1]]; nM = 230650; parentStep: 230650; last: 230650; nF = 513; kind: 513; rows: 513; order: 513; role: 513; mult: 8 × 8; creators: 110005; annihilators: 110005; top = 11; cap: 11; buckets = [9995, 945, 228541, 482713, 535117, 444531, 271463, 102156, 19790, 1723, 50]; bucket0 = [2087029, 2086084, 1857543, 1374830, 839713, 395182, 123719, 21563, 1773, 50, 0]; nB = 5; copies = [1, 1, 2, 1, 1]; shape: 6055; shapeCount: 10 × 5; shapeOrbit = [8, 4, 2, 1, 4, 4, 2, 4, 4, 1]; shapeSlot: 10 × 5 × 8; shapeWeight: 10 × 5 × 8; shapeLead: 10 × 5 × 8; scale: 6055; blocks: 513; block0: 514; multiplier: 103950; margin: 544; unit: 544; rank: 544; width: 15934; rowWidth: 28289; stepCount: 15934; offset: 15934; wide: 544; lowBits: 11104003; highBits: 19193909; topBits: 19193909.

The calls to `show` printed:

```text
[0.9999999991677891255682786 +/- 7.61e-17]
[1.021976501512703827628892e-17 +/- 3.46e-15]
[5.402271215387008242830758e-10 +/- 8.29e-15]
[4.497113779742459058029714e-11 +/- 4.87e-13]
[9.411754858873816953603414e-11 +/- 3.59e-13]
[1.982315655606421761741486e-14 +/- 1.16e-15]
[2.203546216660968784333114e-10 +/- 4.44e-14]
[4.909654432899462772686511e-13 +/- 2.32e-14]
[3.557813414054209670297206e-16 +/- 3.04e-17]
[8.846477880777356736877149e-12 +/- 1.77e-13]
[7.802162739653432158316352e-21 +/- 4.08e-19]
```

## Proof

Comments that start with `-->` or `/->` are Lean's own output: what is new in the first goal and its hypotheses before the next tactic, apart from very long entries. In them, … is a subterm that hasn't changed since that goal or hypothesis was last shown.

```lean
namespace BH
open Finset
set_option maxHeartbeats 1000000
noncomputable section

/-! ## Creation and annihilation operators on finitely supported wavefunctions -/
section Fock
variable {ι : Type} [Fintype ι] [DecidableEq ι]

abbrev W (ι : Type) := (ι → ℕ) →₀ ℝ

def ip : W ι →ₗ[ℝ] W ι →ₗ[ℝ] ℝ := Finsupp.linearCombination ℝ fun n => Finsupp.lapply n

lemma ip_apply (f g : W ι) : ip f g = ∑ n ∈ f.support, f n * g n := by
  simp [ip, Finsupp.linearCombination_apply, Finsupp.sum]

lemma ip_single (n : ι → ℕ) (c : ℝ) (g : W ι) : ip (Finsupp.single n c) g = c * g n := by
  simp [ip]

lemma ip_comm (f g : W ι) : ip f g = ip g f := by
  induction f using Finsupp.induction_linear with
  --> ⊢ (ip 0) g = (ip g) 0
  | zero => simp
  --> a b : (ι → ℕ) →₀ ℝ;  ha : (ip a) g = (ip g) a;  hb : (ip b) g = (ip g) b
  --> ⊢ (ip (a + b)) g = (ip g) (a + b)
  | add a b ha hb => simp [ha, hb]
  | single n c =>
    --> n : ι → ℕ;  c : ℝ  ⊢ (ip fun₀ | n => c) g = (ip g) fun₀ | n => c
    induction g using Finsupp.induction_linear with
    --> ⊢ (ip fun₀ | n => c) 0 = (ip 0) fun₀ | n => c
    | zero => simp
    --> a b : (ι → ℕ) →₀ ℝ;  ha : (ip fun₀ | n => c) a = (ip a) fun₀ | n => c
    --> hb : (ip fun₀ | n => c) b = (ip b) fun₀ | n => c
    --> ⊢ (ip fun₀ | n => c) (a + b) = (ip (a + b)) fun₀ | n => c
    | add a b ha hb => simp [ha, hb]
    | single m d =>
      --> m : ι → ℕ;  d : ℝ  ⊢ ((ip fun₀ | n => c) fun₀ | m => d) = (ip fun₀ | m => d) fun₀ | n => c
      simp only [ip_single, Finsupp.single_apply, eq_comm (a := m)]
      --> ⊢ (c * if n = m then d else 0) = d * if n = m then c else 0
      split_ifs <;> ring

lemma ip_nonneg (f : W ι) : 0 ≤ ip f f := by
  rw [ip_apply]; /-> ⊢ 0 ≤ ∑ n ∈ f.support, f n * f n -/ exact sum_nonneg fun _ _ => mul_self_nonneg _

lemma ip_pos {f : W ι} (h : f ≠ 0) : 0 < ip f f := by
  rw [ip_apply]
  --> ⊢ 0 < ∑ n ∈ f.support, f n * f n
  exact sum_pos (fun n hn => mul_self_pos.2 (Finsupp.mem_support_iff.1 hn))
    (Finsupp.support_nonempty_iff.2 h)

lemma ip_ext {f g : W ι} (h : ∀ u, ip u f = ip u g) : f = g := by
  ext n; /-> n : ι → ℕ  ⊢ f n = g n -/ simpa [ip_single] using h (Finsupp.single n 1)

def an (x : ι) : W ι →ₗ[ℝ] W ι :=
  Finsupp.linearCombination ℝ fun n : ι → ℕ => Finsupp.single (n - Pi.single x 1) √(n x : ℝ)

def cr (x : ι) : W ι →ₗ[ℝ] W ι :=
  Finsupp.linearCombination ℝ fun n : ι → ℕ => Finsupp.single (n + Pi.single x 1) √((n x : ℝ) + 1)

lemma an_single (x : ι) (n : ι → ℕ) (c : ℝ) :
    an x (Finsupp.single n c) = Finsupp.single (n - Pi.single x 1) (c * √(n x : ℝ)) := by
  simp only [an, Finsupp.linearCombination_single, Finsupp.smul_single, smul_eq_mul]

lemma cr_single (x : ι) (n : ι → ℕ) (c : ℝ) :
    cr x (Finsupp.single n c) = Finsupp.single (n + Pi.single x 1) (c * √((n x : ℝ) + 1)) := by
  simp only [cr, Finsupp.linearCombination_single, Finsupp.smul_single, smul_eq_mul]

lemma add_sub_e (n : ι → ℕ) (x : ι) : n + Pi.single x 1 - Pi.single x 1 = n := by
  ext y; /-> y : ι  ⊢ (n + Pi.single x 1 - Pi.single x 1) y = n y -/ simp

lemma sub_add_e {n : ι → ℕ} {x : ι} (h : n x ≠ 0) : n - Pi.single x 1 + Pi.single x 1 = n := by
  ext y; by_cases e : y = x
  --> y : ι;  e : y = x  ⊢ (n - Pi.single x 1 + Pi.single x 1) y = n y
  · subst e; simp; /-> h : n y ≠ 0  ⊢ n y - 1 + 1 = n y -/ omega
  --> y : ι;  e : ¬y = x  ⊢ (n - Pi.single x 1 + Pi.single x 1) y = n y
  · simp [e]

lemma ip_cr (x : ι) (f g : W ι) : ip (cr x f) g = ip f (an x g) := by
  induction f using Finsupp.induction_linear with
  --> ⊢ (ip ((cr x) 0)) g = (ip 0) ((an x) g)
  | zero => simp
  --> a b : (ι → ℕ) →₀ ℝ;  ha : (ip ((cr x) a)) g = (ip a) ((an x) g)
  --> hb : (ip ((cr x) b)) g = (ip b) ((an x) g)  ⊢ (ip ((cr x) (a + b))) g = (ip (a + b)) ((an x) g)
  | add a b ha hb => simp [ha, hb]
  | single n c =>
    --> n : ι → ℕ;  c : ℝ  ⊢ (ip ((cr x) fun₀ | n => c)) g = (ip fun₀ | n => c) ((an x) g)
    induction g using Finsupp.induction_linear with
    --> ⊢ (ip ((cr x) fun₀ | n => c)) 0 = (ip fun₀ | n => c) ((an x) 0)
    | zero => simp
    --> a b : (ι → ℕ) →₀ ℝ;  ha : (ip ((cr x) fun₀ | n => c)) a = (ip fun₀ | n => c) ((an x) a)
    --> hb : (ip ((cr x) fun₀ | n => c)) b = (ip fun₀ | n => c) ((an x) b)
    --> ⊢ (ip ((cr x) fun₀ | n => c)) (a + b) = (ip fun₀ | n => c) ((an x) (a + b))
    | add a b ha hb => simp [ha, hb]
    | single m d =>
      --> m : ι → ℕ;  d : ℝ
      --> ⊢ ((ip ((cr x) fun₀ | n => c)) fun₀ | m => d) = (ip fun₀ | n => c) ((an x) fun₀ | m => d)
      simp only [cr_single, an_single, ip_single, Finsupp.single_apply]
      --> ⊢ (c * √(↑(n x) + 1) * if m = n + Pi.single x 1 then d else 0) = c * if m - Pi.single x 1 = n then d * √↑(m x) else 0
      by_cases h : m = n + Pi.single x 1
      --> h : m = n + Pi.single x 1
      · subst h; simp [add_sub_e]; /-> ⊢ c * √(↑(n x) + 1) * d = c * (d * √(↑(n x) + 1)) -/ ring
      --> h : ¬m = n + Pi.single x 1
      · by_cases h0 : m x = 0
        --> h0 : m x = 0
        · simp [h, h0]
        --> h0 : ¬m x = 0
        · have : m - Pi.single x 1 ≠ n := fun e => h (by rw [← e, sub_add_e h0])
          simp [h, this]

lemma ip_an (x : ι) (f g : W ι) : ip (an x f) g = ip f (cr x g) := by
  rw [ip_comm, ← ip_cr, ip_comm]

lemma an_apply (x : ι) (f : W ι) (n : ι → ℕ) :
    an x f n = √((n x : ℝ) + 1) * f (n + Pi.single x 1) := by
  simpa [cr_single, ip_single] using (ip_cr x (Finsupp.single n 1) f).symm

lemma cr_apply (x : ι) (f : W ι) (n : ι → ℕ) :
    cr x f n = √(n x : ℝ) * f (n - Pi.single x 1) := by
  simpa [an_single, ip_single] using (ip_an x (Finsupp.single n 1) f).symm

lemma an_comm (x y : ι) (f : W ι) : an x (an y f) = an y (an x f) := by
  by_cases h : x = y
  --> h : x = y
  · rw [h]
  --> h : ¬x = y
  · ext n; simp [an_apply, h, Ne.symm h, add_right_comm n (Pi.single x 1)]; /-> n : ι → ℕ  ⊢ √(↑(n x) + 1) * (√(↑(n y) + 1) * f (n + Pi.single y 1 + Pi.single x 1)) = √(↑(n y) + 1) * (√(↑(n x) + 1) * f (n + Pi.single y 1 + Pi.single x 1)) -/ ring

lemma cr_comm (x y : ι) (f : W ι) : cr x (cr y f) = cr y (cr x f) :=
  ip_ext fun u => by simp only [← ip_an]; /-> ⊢ (ip ((an y) ((an x) u))) f = (ip ((an x) ((an y) u))) f -/ rw [an_comm]

lemma ccr (x y : ι) (f : W ι) : an x (cr y f) = cr y (an x f) + if x = y then f else 0 := by
  ext n
  --> n : ι → ℕ  ⊢ ((an x) ((cr y) f)) n = ((cr y) ((an x) f) + if x = y then f else 0) n
  by_cases h : x = y
  --> h : x = y
  · subst h
    --> ⊢ ((an x) ((cr x) f)) n = ((cr x) ((an x) f) + if x = x then f else 0) n
    simp only [an_apply, cr_apply, if_true, Finsupp.add_apply, add_sub_e]
    --> ⊢ √(↑(n x) + 1) * (√↑((n + Pi.single x 1) x) * f n) = √↑(n x) * (√(↑((n - Pi.single x 1) x) + 1) * f (n - Pi.single x 1 + Pi.single x 1)) + f n
    by_cases h0 : n x = 0
    --> h0 : n x = 0
    · simp [h0]
    --> h0 : ¬n x = 0
    · rw [sub_add_e h0]
      --> ⊢ √(↑(n x) + 1) * (√↑((n + Pi.single x 1) x) * f n) = √↑(n x) * (√(↑((n - Pi.single x 1) x) + 1) * f n) + f n
      simp [Nat.cast_sub (Nat.pos_of_ne_zero h0), ← mul_assoc]
      --> ⊢ √(↑(n x) + 1) * √(↑(n x) + 1) * f n = ↑(n x) * f n + f n
      rw [Real.mul_self_sqrt (by positivity)]; /-> ⊢ (↑(n x) + 1) * f n = ↑(n x) * f n + f n -/ ring
  --> h : ¬x = y
  · have : n + Pi.single x 1 - Pi.single y 1 = n - Pi.single y 1 + Pi.single x 1 := by
      ext z; by_cases e : z = x
      --> z : ι;  e : z = x  ⊢ (n + Pi.single x 1 - Pi.single y 1) z = (n - Pi.single y 1 + Pi.single x 1) z
      · subst e; /-> h : ¬z = y  ⊢ (n + Pi.single z 1 - Pi.single y 1) z = (n - Pi.single y 1 + Pi.single z 1) z -/ simp [h]
      --> z : ι;  e : ¬z = x  ⊢ (n + Pi.single x 1 - Pi.single y 1) z = (n - Pi.single y 1 + Pi.single x 1) z
      · simp [e]
    simp [an_apply, cr_apply, h, Ne.symm h, this]; /-> ⊢ √(↑(n x) + 1) * (√↑(n y) * f (n - Pi.single y 1 + Pi.single x 1)) = √↑(n y) * (√(↑(n x) + 1) * f (n - Pi.single y 1 + Pi.single x 1)) -/ ring

lemma sandwich (x : ι) (f g : W ι) (n : ι → ℕ) (c : ℝ)
    (h : g (n - Pi.single x 1) = c * an x f (n - Pi.single x 1)) : cr x g n = n x * c * f n := by
  rw [cr_apply, h, an_apply]
  --> ⊢ √↑(n x) * (c * (√(↑((n - Pi.single x 1) x) + 1) * f (n - Pi.single x 1 + Pi.single x 1))) = ↑(n x) * c * f n
  by_cases h0 : n x = 0
  --> h0 : n x = 0
  · simp [h0]
  --> h0 : ¬n x = 0
  · rw [sub_add_e h0]
    --> ⊢ √↑(n x) * (c * (√(↑((n - Pi.single x 1) x) + 1) * f n)) = ↑(n x) * c * f n
    simp only [Pi.sub_apply, Pi.single_eq_same, Nat.cast_sub (Nat.pos_of_ne_zero h0), Nat.cast_one,
      Nat.succ_eq_add_one, zero_add, sub_add_cancel]
    --> ⊢ √↑(n x) * (c * (√↑(n x) * f n)) = ↑(n x) * c * f n
    linear_combination c * f n * Real.mul_self_sqrt (Nat.cast_nonneg (α := ℝ) (n x))

lemma num_apply (x : ι) (f : W ι) (n : ι → ℕ) : cr x (an x f) n = n x * f n := by
  simpa using sandwich x f (an x f) n 1 (by simp)

def AN (a : Multiset ι) : Module.End ℝ (W ι) := (a.map an).noncommProd (by
  --> ⊢ {x | x ∈ Multiset.map an a}.Pairwise Commute
  intro f hf g hg _
  --> f : W ι →ₗ[ℝ] W ι;  hf : f ∈ {x | x ∈ Multiset.map an a};  g : W ι →ₗ[ℝ] W ι
  --> hg : g ∈ {x | x ∈ Multiset.map an a};  a✝ : f ≠ g  ⊢ Commute f g
  obtain ⟨x, -, rfl⟩ := Multiset.mem_map.1 hf
  --> x : ι;  hf : an x ∈ {x | x ∈ Multiset.map an a};  a✝ : an x ≠ g  ⊢ Commute (an x) g
  obtain ⟨y, -, rfl⟩ := Multiset.mem_map.1 hg
  --> y : ι;  hg : an y ∈ {x | x ∈ Multiset.map an a};  a✝ : an x ≠ an y  ⊢ Commute (an x) (an y)
  exact LinearMap.ext (an_comm x y))

def CR (a : Multiset ι) : Module.End ℝ (W ι) := (a.map cr).noncommProd (by
  --> ⊢ {x | x ∈ Multiset.map cr a}.Pairwise Commute
  intro f hf g hg _
  --> f : W ι →ₗ[ℝ] W ι;  hf : f ∈ {x | x ∈ Multiset.map cr a};  g : W ι →ₗ[ℝ] W ι
  --> hg : g ∈ {x | x ∈ Multiset.map cr a};  a✝ : f ≠ g  ⊢ Commute f g
  obtain ⟨x, -, rfl⟩ := Multiset.mem_map.1 hf
  --> x : ι;  hf : cr x ∈ {x | x ∈ Multiset.map cr a};  a✝ : cr x ≠ g  ⊢ Commute (cr x) g
  obtain ⟨y, -, rfl⟩ := Multiset.mem_map.1 hg
  --> y : ι;  hg : cr y ∈ {x | x ∈ Multiset.map cr a};  a✝ : cr x ≠ cr y  ⊢ Commute (cr x) (cr y)
  exact LinearMap.ext (cr_comm x y))

@[simp] lemma AN_zero (f : W ι) : AN 0 f = f := by simp [AN]
@[simp] lemma CR_zero (f : W ι) : CR 0 f = f := by simp [CR]
lemma AN_cons (x : ι) (a : Multiset ι) (f : W ι) : AN (x ::ₘ a) f = an x (AN a f) := by
  simp [AN, Multiset.noncommProd_cons]
lemma CR_cons (x : ι) (a : Multiset ι) (f : W ι) : CR (x ::ₘ a) f = cr x (CR a f) := by
  simp [CR, Multiset.noncommProd_cons]

lemma AN_an (x : ι) (a : Multiset ι) (f : W ι) : AN a (an x f) = an x (AN a f) := by
  induction a using Multiset.induction with
  --> ⊢ (AN 0) ((an x) f) = (an x) ((AN 0) f)
  | empty => simp
  --> y : ι;  ih : (AN a) ((an x) f) = (an x) ((AN a) f)
  --> ⊢ (AN (y ::ₘ a)) ((an x) f) = (an x) ((AN (y ::ₘ a)) f)
  | cons y a ih => simp only [AN_cons, ih, an_comm x y]

lemma CR_cr (x : ι) (a : Multiset ι) (f : W ι) : CR a (cr x f) = cr x (CR a f) := by
  induction a using Multiset.induction with
  --> ⊢ (CR 0) ((cr x) f) = (cr x) ((CR 0) f)
  | empty => simp
  --> y : ι;  ih : (CR a) ((cr x) f) = (cr x) ((CR a) f)
  --> ⊢ (CR (y ::ₘ a)) ((cr x) f) = (cr x) ((CR (y ::ₘ a)) f)
  | cons y a ih => simp only [CR_cons, ih, cr_comm x y]

lemma ip_CR (a : Multiset ι) (f g : W ι) : ip (CR a f) g = ip f (AN a g) := by
  induction a using Multiset.induction generalizing g with
  --> ⊢ (ip ((CR 0) f)) g = (ip f) ((AN 0) g)
  | empty => simp
  --> y : ι;  ih : ∀ (g : W ι), (ip ((CR a) f)) g = (ip f) ((AN a) g)
  --> ⊢ (ip ((CR (y ::ₘ a)) f)) g = (ip f) ((AN (y ::ₘ a)) g)
  | cons y a ih => simp only [CR_cons, AN_cons, ip_cr, ih, AN_an]

lemma cr_erase (x : ι) (a : Multiset ι) (f : W ι) :
    (a.count x : ℝ) • cr x (CR (a.erase x) f) = (a.count x : ℝ) • CR a f := by
  by_cases h : x ∈ a
  --> h : x ∈ a
  · rw [← CR_cons, Multiset.cons_erase h]
  --> h : x ∉ a
  · simp [h]

lemma an_CR (x : ι) (a : Multiset ι) (f : W ι) :
    an x (CR a f) = CR a (an x f) + (a.count x : ℝ) • CR (a.erase x) f := by
  induction a using Multiset.induction with
  --> ⊢ (an x) ((CR 0) f) = (CR 0) ((an x) f) + ↑(Multiset.count x 0) • (CR (Multiset.erase 0 x)) f
  | empty => simp
  | cons y a ih =>
    --> y : ι;  ih : (an x) ((CR a) f) = (CR a) ((an x) f) + ↑(Multiset.count x a) • (CR (a.erase x)) f
    --> ⊢ (an x) ((CR (y ::ₘ a)) f) = (CR (y ::ₘ a)) ((an x) f) + ↑(Multiset.count x (y ::ₘ a)) • (CR ((y ::ₘ a).erase x)) f
    by_cases h : x = y
    --> h : x = y
    · subst h
      --> ⊢ (an x) ((CR (x ::ₘ a)) f) = (CR (x ::ₘ a)) ((an x) f) + ↑(Multiset.count x (x ::ₘ a)) • (CR ((x ::ₘ a).erase x)) f
      simp only [CR_cons, ccr, ih, map_add, map_smul, cr_erase, if_true, Multiset.count_cons_self,
        Multiset.erase_cons_head]
      --> ⊢ (cr x) ((CR a) ((an x) f)) + ↑(Multiset.count x a) • (CR a) f + (CR a) f = (cr x) ((CR a) ((an x) f)) + ↑(Multiset.count x a + 1) • (CR a) f
      push_cast; /-> ⊢ … = (cr x) ((CR a) ((an x) f)) + (↑(Multiset.count x a) + 1) • (CR a) f -/ module
    --> h : ¬x = y
    · simp [CR_cons, ccr, ih, h, Multiset.erase_cons_tail _ (Ne.symm h)]

lemma diag_le (a : Multiset ι) (n : ι → ℕ) :
    ∃ c : ℕ, c ≤ (a.map n).prod ∧ ∀ g : W ι, CR a (AN a g) n = c * g n := by
  induction a using Multiset.induction generalizing n with
  --> ⊢ ∃ c ≤ (Multiset.map n 0).prod, ∀ (g : W ι), ((CR 0) ((AN 0) g)) n = ↑c * g n
  | empty => exact ⟨1, by simp⟩
  | cons x a ih =>
    --> x : ι
    --> ih : ∀ (n : ι → ℕ), ∃ c ≤ (Multiset.map n a).prod, ∀ (g : W ι), ((CR a) ((AN a) g)) n = ↑c * g n
    --> ⊢ ∃ c ≤ (Multiset.map n (x ::ₘ a)).prod, ∀ (g : W ι), ((CR (x ::ₘ a)) ((AN (x ::ₘ a)) g)) n = ↑c * g n
    obtain ⟨c, hc, h⟩ := ih (n - Pi.single x 1)
    --> c : ℕ;  hc : c ≤ (Multiset.map (n - Pi.single x 1) a).prod
    --> h : ∀ (g : W ι), ((CR a) ((AN a) g)) (n - Pi.single x 1) = ↑c * g (n - Pi.single x 1)
    refine ⟨n x * c, ?_, fun g => ?_⟩
    --> ⊢ n x * c ≤ (Multiset.map n (x ::ₘ a)).prod
    · rw [Multiset.map_cons, Multiset.prod_cons]
      --> ⊢ n x * c ≤ n x * (Multiset.map n a).prod
      exact Nat.mul_le_mul_left _ (hc.trans (Multiset.prod_map_le_prod_map _ _ fun y _ => Nat.sub_le _ _))
    --> g : W ι  ⊢ ((CR (x ::ₘ a)) ((AN (x ::ₘ a)) g)) n = ↑(n x * c) * g n
    · rw [CR_cons, AN_cons, ← AN_an, sandwich x g _ n c (h _)]; /-> ⊢ ↑(n x) * ↑c * g n = ↑(n x * c) * g n -/ simp

lemma diag_rep (j : ℕ) (x : ι) (n : ι → ℕ) (g : W ι) :
    CR (Multiset.replicate j x) (AN (Multiset.replicate j x) g) n = (n x).descFactorial j * g n := by
  induction j generalizing n g with
  --> ⊢ ((CR (Multiset.replicate 0 x)) ((AN (Multiset.replicate 0 x)) g)) n = ↑((n x).descFactorial 0) * g n
  | zero => simp
  | succ j ih =>
    --> ih : ∀ (n : ι → ℕ) (g : W ι), ((CR (Multiset.replicate j x)) ((AN (Multiset.replicate j x)) g)) n = ↑((n x).descFactorial j) * g n
    --> ⊢ ((CR (Multiset.replicate (j + 1) x)) ((AN (Multiset.replicate (j + 1) x)) g)) n = ↑((n x).descFactorial (j + 1)) * g n
    rw [Multiset.replicate_succ, CR_cons, AN_cons, ← AN_an, sandwich x g _ n _ (ih _ _)]
    --> ⊢ ↑(n x) * ↑(((n - Pi.single x 1) x).descFactorial j) * g n = ↑((n x).descFactorial (j + 1)) * g n
    simp only [Pi.sub_apply, Pi.single_eq_same]
    --> ⊢ ↑(n x) * ↑((n x - 1).descFactorial j) * g n = ↑((n x).descFactorial (j + 1)) * g n
    rcases n x with _ | k
    --> ⊢ ↑0 * ↑((0 - 1).descFactorial j) * g n = ↑(Nat.descFactorial 0 (j + 1)) * g n
    · simp
    --> k : ℕ  ⊢ ↑(k + 1) * ↑((k + 1 - 1).descFactorial j) * g n = ↑((k + 1).descFactorial (j + 1)) * g n
    · rw [Nat.succ_descFactorial_succ]; /-> ⊢ ↑(k + 1) * ↑((k + 1 - 1).descFactorial j) * g n = ↑((k + 1) * k.descFactorial j) * g n -/ simp

lemma diag_eq (a : Multiset ι) (n : ι → ℕ) (g : W ι) :
    CR a (AN a g) n = (∏ x, ((n x).descFactorial (a.count x) : ℝ)) * g n := by
  induction a using Multiset.induction generalizing n g with
  --> ⊢ ((CR 0) ((AN 0) g)) n = (∏ x, ↑((n x).descFactorial (Multiset.count x 0))) * g n
  | empty => simp
  | cons x a ih =>
    --> x : ι
    --> ih : ∀ (n : ι → ℕ) (g : W ι), ((CR a) ((AN a) g)) n = (∏ x, ↑((n x).descFactorial (Multiset.count x a))) * g n
    --> ⊢ ((CR (x ::ₘ a)) ((AN (x ::ₘ a)) g)) n = (∏ x_1, ↑((n x_1).descFactorial (Multiset.count x_1 (x ::ₘ a)))) * g n
    rw [CR_cons, AN_cons, ← AN_an, sandwich x g _ n _ (ih _ _), ← mul_prod_erase _ _ (mem_univ x),
      ← mul_prod_erase univ _ (mem_univ x), ← mul_assoc]
    --> ⊢ (↑(n x) * ↑(((n - Pi.single x 1) x).descFactorial (Multiset.count x a)) * ∏ x_1 ∈ univ.erase x, ↑(((n - Pi.single x 1) x_1).descFactorial (Multiset.count x_1 a))) * g n = (↑((n x).descFactorial (Multiset.count x (x ::ₘ a))) * ∏ x_1 ∈ univ.erase x, …) * g n
    refine congrArg (· * g n) (congrArg₂ _ ?_ (prod_congr rfl fun y hy => by simp [ne_of_mem_erase hy]))
    --> ⊢ ↑(n x) * ↑(((n - Pi.single x 1) x).descFactorial (Multiset.count x a)) = ↑((n x).descFactorial (Multiset.count x (x ::ₘ a)))
    simp only [Pi.sub_apply, Pi.single_eq_same, Multiset.count_cons_self]
    --> ⊢ ↑(n x) * ↑((n x - 1).descFactorial (Multiset.count x a)) = ↑((n x).descFactorial (Multiset.count x a + 1))
    rcases n x with _ | k
    --> ⊢ ↑0 * ↑((0 - 1).descFactorial (Multiset.count x a)) = ↑(Nat.descFactorial 0 (Multiset.count x a + 1))
    · simp
    --> k : ℕ
    --> ⊢ ↑(k + 1) * ↑((k + 1 - 1).descFactorial (Multiset.count x a)) = ↑((k + 1).descFactorial (Multiset.count x a + 1))
    · rw [Nat.succ_descFactorial_succ]; /-> ⊢ … = ↑((k + 1) * k.descFactorial (Multiset.count x a)) -/ simp

/-- The rearrangement inequality, for occupations that all have the same distribution. -/
lemma comonotone {κ : Type} (s : Finset κ) (p : κ → ℝ) (hp : ∀ w, 0 ≤ p w) (n : κ → ι → ℕ) (o : ι)
    (hm : ∀ x (f : ℕ → ℝ), ∑ w ∈ s, p w * f (n w x) = ∑ w ∈ s, p w * f (n w o))
    (f : ι → ℕ → ℕ) (hf : ∀ x, Monotone (f x)) :
    ∑ w ∈ s, p w * ∏ x, (f x (n w x) : ℝ) ≤ ∑ w ∈ s, p w * ∏ x, (f x (n w o) : ℝ) := by
  obtain ⟨B, hB⟩ : ∃ B, ∀ w ∈ s, ∀ x, n w x < B :=
    ⟨s.sup (fun w => univ.sup (n w)) + 1, fun w hw x => Nat.lt_succ_of_le
      ((le_sup (f := n w) (mem_univ x)).trans (le_sup (f := fun w => univ.sup (n w)) hw))⟩
  obtain ⟨d, hd⟩ : ∃ d : ι → ℕ → ℕ, ∀ x k, f x k = ∑ a ∈ range (k + 1), d x a := by
    refine ⟨fun x a => if a = 0 then f x 0 else f x a - f x (a - 1), fun x k => ?_⟩
    --> x : ι;  k : ℕ
    --> ⊢ f x k = ∑ a ∈ range (k + 1), (fun x a => if a = 0 then f x 0 else f x a - f x (a - 1)) x a
    induction k with
    --> ⊢ f x 0 = ∑ a ∈ range (0 + 1), (fun x a => if a = 0 then f x 0 else f x a - f x (a - 1)) x a
    | zero => simp
    --> ih : f x k = ∑ a ∈ range (k + 1), (fun x a => if a = 0 then f x 0 else f x a - f x (a - 1)) x a
    --> ⊢ f x (k + 1) = ∑ a ∈ range (k + 1 + 1), (fun x a => if a = 0 then f x 0 else f x a - f x (a - 1)) x a
    | succ k ih => rw [sum_range_succ, ← ih]; /-> ⊢ f x (k + 1) = f x k + (fun x a => if a = 0 then f x 0 else f x a - f x (a - 1)) x (k + 1) -/ simpa using (Nat.add_sub_cancel' (hf x k.le_succ)).symm
  have h1 : ∀ m : ι → ℕ, (∀ x, m x < B) → ∏ x, (f x (m x) : ℝ) =
      ∑ a ∈ Fintype.piFinset fun _ => range B, ∏ x, if a x ≤ m x then (d x (a x) : ℝ) else 0 := by
    intro m h
    --> m : ι → ℕ;  h : ∀ (x : ι), m x < B
    rw [← prod_univ_sum (fun _ => range B) fun x a => if a ≤ m x then (d x a : ℝ) else 0]
    --> ⊢ ∏ x, ↑(f x (m x)) = ∏ i, ∑ j ∈ range B, if j ≤ m i then ↑(d i j) else 0
    refine prod_congr rfl fun x _ => ?_
    --> x : ι;  x✝ : x ∈ univ  ⊢ ↑(f x (m x)) = ∑ j ∈ range B, if j ≤ m x then ↑(d x j) else 0
    rw [hd, ← sum_filter, Nat.cast_sum]
    --> ⊢ ∑ x_1 ∈ range (m x + 1), ↑(d x x_1) = ∑ a ∈ range B with a ≤ m x, ↑(d x a)
    refine sum_congr ?_ fun _ _ => rfl
    --> ⊢ range (m x + 1) = {a ∈ range B | a ≤ m x}
    ext a; have := h x; simp only [mem_filter, mem_range]; /-> a : ℕ;  this : m x < B  ⊢ a < m x + 1 ↔ a < B ∧ a ≤ m x -/ omega
  --> h1 : ∀ (m : ι → ℕ), (∀ (x : ι), m x < B) → ∏ x, ↑(f x (m x)) = ∑ a ∈ Fintype.piFinset fun x => range B, ∏ x, if a x ≤ m x then ↑(d x (a x)) else 0
  rw [sum_congr rfl fun w hw => by rw [h1 _ (hB w hw), mul_sum], sum_comm]
  --> ⊢ (∑ y ∈ Fintype.piFinset fun x => range B, ∑ x ∈ s, p x * ∏ x_1, if y x_1 ≤ n x x_1 then ↑(d x_1 (y x_1)) else 0) ≤ ∑ w ∈ s, p w * ∏ x, ↑(f x (n w o))
  conv_rhs => rw [sum_congr rfl fun w hw => by rw [h1 (fun _ => n w o) fun _ => hB w hw o, mul_sum], sum_comm]
  --> ⊢ … ≤ ∑ y ∈ Fintype.piFinset fun x => range B, ∑ x ∈ s, p x * ∏ x_1, if y x_1 ≤ n x o then ↑(d x_1 (y x_1)) else 0
  refine sum_le_sum fun a _ => ?_
  --> a : ι → ℕ;  x✝ : a ∈ Fintype.piFinset fun x => range B
  --> ⊢ (∑ x ∈ s, p x * ∏ x_1, if a x_1 ≤ n x x_1 then ↑(d x_1 (a x_1)) else 0) ≤ ∑ x ∈ s, p x * ∏ x_1, if a x_1 ≤ n x o then ↑(d x_1 (a x_1)) else 0
  obtain ⟨y, -, hy⟩ := exists_max_image univ a ⟨o, mem_univ o⟩
  --> y : ι;  hy : ∀ x' ∈ univ, a x' ≤ a y
  simp only [Fintype.prod_ite_zero]
  --> ⊢ (∑ x ∈ s, p x * if ∀ (i : ι), a i ≤ n x i then ∏ i, ↑(d i (a i)) else 0) ≤ ∑ x ∈ s, p x * if ∀ (i : ι), a i ≤ n x o then ∏ i, ↑(d i (a i)) else 0
  have h0 : 0 ≤ ∏ x, (d x (a x) : ℝ) := by positivity
  refine le_trans ?_ ((hm y fun k => if a y ≤ k then ∏ x, (d x (a x) : ℝ) else 0).trans_le ?_) <;>
    refine sum_le_sum fun w _ => mul_le_mul_of_nonneg_left ?_ (hp w) <;> split_ifs with u v
  --> w : κ;  x✝ : w ∈ s;  u : ∀ (i : ι), a i ≤ n w i;  v : a y ≤ n w y
  --> ⊢ ∏ i, ↑(d i (a i)) ≤ ∏ i, ↑(d i (a i))
  exacts [le_rfl, (v (u y)).elim, h0, le_rfl, le_rfl, (v fun x => (hy x (mem_univ x)).trans u).elim, h0, le_rfl]

/-! ## The grand-canonical Hamiltonian and its ground state -/
variable (t : ι → ι → ℝ) (U μ : ℝ)

def Ham : Module.End ℝ (W ι) :=
  ∑ x, ((U / 2) • (cr x ∘ₗ an x ∘ₗ cr x ∘ₗ an x) - (U / 2 + μ) • (cr x ∘ₗ an x)
    - ∑ y, t x y • (cr y ∘ₗ an x))

lemma Ham_apply (f : W ι) : Ham t U μ f = ∑ x, ((U / 2) • cr x (an x (cr x (an x f)))
    - (U / 2 + μ) • cr x (an x f) - ∑ y, t x y • cr y (an x f)) := by
  simp only [Ham, LinearMap.sum_apply, LinearMap.sub_apply, LinearMap.smul_apply, LinearMap.comp_apply]

lemma ip_Ham (ht : ∀ x y, t x y = t y x) (f g : W ι) : ip (Ham t U μ f) g = ip f (Ham t U μ g) := by
  simp only [Ham_apply, map_sum, map_sub, map_smul, LinearMap.sum_apply, LinearMap.sub_apply,
    LinearMap.smul_apply, ip_cr, ip_an, sum_sub_distrib]
  --> ⊢ ∑ x, (U / 2) • (ip f) ((cr x) ((an x) ((cr x) ((an x) g)))) - ∑ x, (U / 2 + μ) • (ip f) ((cr x) ((an x) g)) - ∑ x, ∑ x_1, t x x_1 • (ip f) ((cr x) ((an x_1) g)) = ∑ x, (U / 2) • (ip f) ((cr x) ((an x) ((cr x) ((an x) g)))) - ∑ x, (U / 2 + μ) • (ip f) ((cr x) ((an x) g)) - ∑ x, ∑ x_1, t x x_1 • (ip f) ((cr x_1) ((an x) g))
  congr 1
  --> ⊢ ∑ x, ∑ x_1, t x x_1 • (ip f) ((cr x) ((an x_1) g)) = ∑ x, ∑ x_1, t x x_1 • (ip f) ((cr x_1) ((an x) g))
  rw [sum_comm]
  --> ⊢ ∑ y, ∑ x, t x y • (ip f) ((cr x) ((an y) g)) = ∑ x, ∑ x_1, t x x_1 • (ip f) ((cr x_1) ((an x) g))
  exact sum_congr rfl fun x _ => sum_congr rfl fun y _ => by rw [ht]

lemma Ham_CR (a : Multiset ι) (f : W ι) : Ham t U μ (CR a f) = CR a (Ham t U μ f) +
    ∑ x, (a.count x : ℝ) • (U • CR (x ::ₘ a) (an x f) + (U / 2 * ((a.count x : ℝ) - 1) - μ) • CR a f
      - ∑ y, t x y • CR (y ::ₘ a.erase x) f) := by
  have h1 : ∀ x (g : W ι), cr x (an x (CR a g)) = CR a (cr x (an x g)) + (a.count x : ℝ) • CR a g := by
    intro x g; /-> x : ι;  g : W ι -/ rw [an_CR, map_add, map_smul, cr_erase, CR_cr]
  have h2 : ∀ x, ∑ y, t x y • cr y (an x (CR a f)) = CR a (∑ y, t x y • cr y (an x f)) +
      (a.count x : ℝ) • ∑ y, t x y • CR (y ::ₘ a.erase x) f := by
    intro x
    --> x : ι
    rw [map_sum, smul_sum, ← sum_add_distrib]
    --> ⊢ … = ∑ x_1, ((CR a) (t x x_1 • (cr x_1) ((an x) f)) + ↑(Multiset.count x a) • t x x_1 • (CR (x_1 ::ₘ a.erase x)) f)
    refine sum_congr rfl fun y _ => ?_
    --> y : ι;  x✝ : y ∈ univ
    --> ⊢ t x y • (cr y) ((an x) ((CR a) f)) = (CR a) (t x y • (cr y) ((an x) f)) + ↑(Multiset.count x a) • t x y • (CR (y ::ₘ a.erase x)) f
    simp only [an_CR, map_add, map_smul, CR_cr, CR_cons]; /-> ⊢ t x y • ((cr y) ((CR a) ((an x) f)) + ↑(Multiset.count x a) • (cr y) ((CR (a.erase x)) f)) = t x y • (cr y) ((CR a) ((an x) f)) + ↑(Multiset.count x a) • t x y • (cr y) ((CR (a.erase x)) f) -/ module
  rw [Ham_apply, Ham_apply, map_sum, ← sum_add_distrib]
  --> ⊢ ∑ x, ((U / 2) • (cr x) ((an x) ((cr x) ((an x) ((CR a) f)))) - (U / 2 + μ) • (cr x) ((an x) ((CR a) f)) - ∑ y, t x y • (cr y) ((an x) ((CR a) f))) = ∑ x, ((CR a) ((U / 2) • (cr x) ((an x) ((cr x) ((an x) f))) - (U / 2 + μ) • (cr x) ((an x) f) - ∑ y, t x y • (cr y) ((an x) f)) + …)
  refine sum_congr rfl fun x _ => ?_
  --> x : ι;  x✝ : x ∈ univ
  --> ⊢ (U / 2) • (cr x) ((an x) ((cr x) ((an x) ((CR a) f)))) - (U / 2 + μ) • (cr x) ((an x) ((CR a) f)) - ∑ y, t x y • (cr y) ((an x) ((CR a) f)) = (CR a) ((U / 2) • (cr x) ((an x) ((cr x) ((an x) f))) - (U / 2 + μ) • (cr x) ((an x) f) - ∑ y, t x y • (cr y) ((an x) f)) + ↑(Multiset.count x a) • (U • (CR (x ::ₘ a)) ((an x) f) + (U / 2 * (↑(Multiset.count x a) - 1) - μ) • (CR a) f - ∑ y, t x y • (CR (y ::ₘ a.erase x)) f)
  rw [h2, CR_cons x a, ← CR_cr x a]
  --> ⊢ … - ((CR a) (∑ y, t x y • (cr y) ((an x) f)) + ↑(Multiset.count x a) • …) = (CR a) ((U / 2) • (cr x) ((an x) ((cr x) ((an x) f))) - (U / 2 + μ) • (cr x) ((an x) f) - ∑ y, t x y • (cr y) ((an x) f)) + ↑(Multiset.count x a) • (U • (CR a) ((cr x) ((an x) f)) + (U / 2 * (↑(Multiset.count x a) - 1) - μ) • (CR a) f - ∑ y, t x y • (CR (y ::ₘ a.erase x)) f)
  simp only [h1, map_add, map_smul, map_sub]
  module

lemma Ham_AN (ht : ∀ x y, t x y = t y x) (a : Multiset ι) (f : W ι) :
    Ham t U μ (AN a f) = AN a (Ham t U μ f) -
    ∑ x, (a.count x : ℝ) • (U • cr x (AN (x ::ₘ a) f) + (U / 2 * ((a.count x : ℝ) - 1) - μ) • AN a f
      - ∑ y, t x y • AN (y ::ₘ a.erase x) f) := by
  refine ip_ext fun u => ?_
  --> u : W ι  ⊢ (ip u) ((Ham t U μ) ((AN a) f)) = (ip u) ((AN a) ((Ham t U μ) f) - …)
  have := congrArg (fun v => ip v f) (Ham_CR t U μ a u)
  --> this : (ip ((Ham t U μ) ((CR a) u))) f = (ip ((CR a) ((Ham t U μ) u) + ∑ x, ↑(Multiset.count x a) • (U • (CR (x ::ₘ a)) ((an x) u) + (U / 2 * (↑(Multiset.count x a) - 1) - μ) • (CR a) u - ∑ y, t x y • (CR (y ::ₘ a.erase x)) u))) f
  simp only [map_sum, map_sub, map_add, map_smul, LinearMap.sum_apply, LinearMap.sub_apply,
    LinearMap.add_apply, LinearMap.smul_apply, ip_CR, ip_an, ip_Ham t U μ ht] at this ⊢
  --> this : (ip u) ((AN a) ((Ham t U μ) f)) = (ip u) ((Ham t U μ) ((AN a) f)) + ∑ x, ↑(Multiset.count x a) • (U • (ip u) ((cr x) ((AN (x ::ₘ a)) f)) + … • (ip u) ((AN a) f) - ∑ x_1, t x x_1 • (ip u) ((AN (x_1 ::ₘ a.erase x)) f))
  --> ⊢ (ip u) ((Ham t U μ) ((AN a) f)) = (ip u) ((AN a) ((Ham t U μ) f)) - ∑ x, ↑(Multiset.count x a) • (U • (ip u) ((cr x) ((AN (x ::ₘ a)) f)) + … • (ip u) ((AN a) f) - ∑ x_1, t x x_1 • (ip u) ((AN (x_1 ::ₘ a.erase x)) f))
  linarith

lemma form_eq (f : W ι) : ip f (Ham t U μ f) =
    ∑ x, ((∑ n ∈ f.support, (U / 2 * (n x * (n x - 1)) - μ * n x) * f n ^ 2)
      - ∑ y, t x y * ip (an y f) (an x f)) := by
  simp only [Ham_apply, map_sum, map_sub, map_smul, smul_eq_mul, ip_an]
  --> ⊢ ∑ x, (U / 2 * (ip f) ((cr x) ((an x) ((cr x) ((an x) f)))) - (U / 2 + μ) * (ip f) ((cr x) ((an x) f)) - ∑ x_1, t x x_1 * (ip f) ((cr x_1) ((an x) f))) = ∑ x, (… - ∑ x_1, t x x_1 * (ip f) ((cr x_1) ((an x) f)))
  refine sum_congr rfl fun x _ => ?_
  --> x : ι;  x✝ : x ∈ univ
  --> ⊢ U / 2 * (ip f) ((cr x) ((an x) ((cr x) ((an x) f)))) - (U / 2 + μ) * (ip f) ((cr x) ((an x) f)) - ∑ x_1, t x x_1 * (ip f) ((cr x_1) ((an x) f)) = ∑ n ∈ f.support, (U / 2 * (↑(n x) * (↑(n x) - 1)) - μ * ↑(n x)) * f n ^ 2 - ∑ x_1, t x x_1 * (ip f) ((cr x_1) ((an x) f))
  congr 1
  --> ⊢ U / 2 * (ip f) ((cr x) ((an x) ((cr x) ((an x) f)))) - (U / 2 + μ) * (ip f) ((cr x) ((an x) f)) = ∑ n ∈ f.support, (U / 2 * (↑(n x) * (↑(n x) - 1)) - μ * ↑(n x)) * f n ^ 2
  simp only [ip_apply, num_apply, mul_sum, ← sum_sub_distrib]
  --> ⊢ ∑ x_1 ∈ f.support, (U / 2 * (f x_1 * (↑(x_1 x) * (↑(x_1 x) * f x_1))) - (U / 2 + μ) * (f x_1 * (↑(x_1 x) * f x_1))) = …
  exact sum_congr rfl fun n _ => by ring

structure Hopping (z : ℝ) : Prop where
  symm : ∀ x y, t x y = t y x
  nonneg : ∀ x y, 0 ≤ t x y
  row : ∀ x, ∑ y, t x y = z

variable {t} {z : ℝ}

lemma coercive (ht : Hopping t z) (hU : 0 < U) : ∃ M : ℕ, ∀ f : W ι,
    (∀ n ∈ f.support, M < ∑ x, n x) → 0 ≤ ip f (Ham t U μ f) := by
  obtain ⟨C, hC⟩ : ∃ C : ℝ, ∀ r : ℝ, r - C ≤ U / 2 * (r * (r - 1)) - μ * r - z * r := by
    obtain ⟨k, hk⟩ : ∃ k, μ = U * k - U / 2 - z - 1 := ⟨(μ + U / 2 + z + 1) / U, by field_simp; /-> ⊢ μ * 2 = μ * 2 + U + 2 * z + 2 - U - 2 * z - 2 -/ ring⟩
    exact ⟨U * k ^ 2 / 2, fun r => by rw [hk]; /-> r : ℝ  ⊢ r - U * k ^ 2 / 2 ≤ U / 2 * (r * (r - 1)) - (U * k - U / 2 - z - 1) * r - z * r -/ nlinarith [mul_nonneg hU.le (sq_nonneg (r - k))]⟩
  obtain ⟨M, hM⟩ := exists_nat_ge (∑ _x : ι, C)
  --> M : ℕ;  hM : ∑ _x, C ≤ ↑M
  refine ⟨M, fun f hf => ?_⟩
  --> f : W ι;  hf : ∀ n ∈ f.support, M < ∑ x, n x
  have h1 : ∑ x, ∑ y, t x y * ip (an y f) (an x f) ≤ ∑ x, z * ip (an x f) (an x f) := by
    calc _ ≤ ∑ x, ∑ y, (t x y * (ip (an x f) (an x f) / 2) + t y x * (ip (an y f) (an y f) / 2)) := by
          refine sum_le_sum fun x _ => sum_le_sum fun y _ => ?_
          --> x : ι;  x✝¹ : x ∈ univ;  y : ι;  x✝ : y ∈ univ  ⊢ t x y * (ip ((an y) f)) ((an x) f) ≤ … + …
          have := mul_nonneg (ht.nonneg x y) (ip_nonneg (an x f - an y f))
          --> this : 0 ≤ t x y * (ip ((an x) f - (an y) f)) ((an x) f - (an y) f)
          simp only [map_sub, LinearMap.sub_apply, ip_comm (an x f) (an y f)] at this
          --> this : 0 ≤ t x y * ((ip ((an x) f)) ((an x) f) - (ip ((an y) f)) ((an x) f) - ((ip ((an y) f)) ((an x) f) - (ip ((an y) f)) ((an y) f)))
          rw [ht.symm y x]; /-> ⊢ t x y * (ip ((an y) f)) ((an x) f) ≤ … + t x y * ((ip ((an y) f)) ((an y) f) / 2) -/ linarith
      _ = _ := by
          simp only [sum_add_distrib]
          --> ⊢ ∑ x, ∑ x_1, t x x_1 * ((ip ((an x) f)) ((an x) f) / 2) + ∑ x, ∑ x_1, t x_1 x * ((ip ((an x_1) f)) ((an x_1) f) / 2) = ∑ x, z * (ip ((an x) f)) ((an x) f)
          rw [sum_comm (f := fun x y => t y x * _)]
          --> ⊢ … + ∑ y, ∑ x, t y x * ((ip ((an y) f)) ((an y) f) / 2) = ∑ x, z * (ip ((an x) f)) ((an x) f)
          simp only [← sum_mul, ht.row, ← sum_add_distrib]
          --> ⊢ ∑ x, (z * ((ip ((an x) f)) ((an x) f) / 2) + z * ((ip ((an x) f)) ((an x) f) / 2)) = ∑ x, z * (ip ((an x) f)) ((an x) f)
          exact sum_congr rfl fun _ _ => by ring
  rw [form_eq, sum_sub_distrib, sub_nonneg]
  --> ⊢ ∑ x, ∑ y, t x y * (ip ((an y) f)) ((an x) f) ≤ ∑ x, ∑ n ∈ f.support, (U / 2 * (↑(n x) * (↑(n x) - 1)) - μ * ↑(n x)) * f n ^ 2
  refine h1.trans ?_
  --> ⊢ ∑ x, z * (ip ((an x) f)) ((an x) f) ≤ …
  simp only [ip_an]
  --> ⊢ ∑ x, z * (ip f) ((cr x) ((an x) f)) ≤ …
  simp only [ip_apply, num_apply, mul_sum]
  --> ⊢ ∑ x, ∑ i ∈ f.support, z * (f i * (↑(i x) * f i)) ≤ …
  rw [sum_comm, sum_comm (s := univ)]
  --> ⊢ ∑ y ∈ f.support, ∑ x, z * (f y * (↑(y x) * f y)) ≤ ∑ y ∈ f.support, ∑ x, (U / 2 * (↑(y x) * (↑(y x) - 1)) - μ * ↑(y x)) * f y ^ 2
  refine sum_le_sum fun n hn => ?_
  --> n : ι → ℕ;  hn : n ∈ f.support
  --> ⊢ ∑ x, z * (f n * (↑(n x) * f n)) ≤ ∑ x, (U / 2 * (↑(n x) * (↑(n x) - 1)) - μ * ↑(n x)) * f n ^ 2
  have h2 : (M : ℝ) ≤ ∑ x, (n x : ℝ) := by exact_mod_cast (hf n hn).le
  have h3 : 0 ≤ ∑ x, ((n x : ℝ) - C) * f n ^ 2 := by
    rw [← sum_mul, sum_sub_distrib]; /-> ⊢ 0 ≤ (∑ x, ↑(n x) - ∑ x, C) * f n ^ 2 -/ exact mul_nonneg (by linarith) (sq_nonneg _)
  rw [← sub_nonneg, ← sum_sub_distrib]
  --> ⊢ 0 ≤ ∑ x, ((U / 2 * (↑(n x) * (↑(n x) - 1)) - μ * ↑(n x)) * f n ^ 2 - z * (f n * (↑(n x) * f n)))
  exact h3.trans (sum_le_sum fun x _ => by
    --> x : ι;  x✝ : x ∈ univ
    --> ⊢ (↑(n x) - C) * f n ^ 2 ≤ (U / 2 * (↑(n x) * (↑(n x) - 1)) - μ * ↑(n x)) * f n ^ 2 - z * (f n * (↑(n x) * f n))
    have := mul_le_mul_of_nonneg_right (hC (n x)) (sq_nonneg (f n)); /-> this : (↑(n x) - C) * f n ^ 2 ≤ (U / 2 * (↑(n x) * (↑(n x) - 1)) - μ * ↑(n x) - z * ↑(n x)) * f n ^ 2 -/ linarith)

lemma finite_min (H : Module.End ℝ (W ι)) (s : Finset (ι → ℕ)) (hs : s.Nonempty) :
    ∃ (E : ℝ) (ψ : W ι), ψ ≠ 0 ∧ ip ψ (H ψ) = E * ip ψ ψ ∧
      ∀ f : W ι, f.support ⊆ s → E * ip f f ≤ ip f (H f) := by
  have : Nonempty s := hs.to_subtype
  let e : (s → ℝ) → W ι := fun v => ∑ i, v i • Finsupp.single i.1 1
  have he : ∀ v (i : s), e v i.1 = v i := by
    intro v i
    --> v : ↥s → ℝ;  i : ↥s
    simp only [e, Finsupp.finsetSum_apply, Finsupp.smul_apply, Finsupp.single_apply, Subtype.val_inj]
    --> ⊢ (∑ i_1, v i_1 • if i_1 = i then 1 else 0) = v i
    simp
  have hne : ∀ v, v ≠ 0 → e v ≠ 0 := fun v hv h => hv (funext fun i => by rw [← he v i, h]; /-> v : ↥s → ℝ;  hv : v ≠ 0;  h : e v = 0;  i : ↥s  ⊢ 0 ↑i = 0 i -/ rfl)
  have hc : ∀ A : Module.End ℝ (W ι), Continuous fun v => ip (e v) (A (e v)) := by
    intro A
    --> A : Module.End ℝ (W ι)
    simp only [e, map_sum, map_smul, LinearMap.sum_apply, LinearMap.smul_apply, smul_eq_mul]
    --> ⊢ Continuous fun v => ∑ x, v x * ∑ x_1, v x_1 * (ip fun₀ | ↑x_1 => 1) (A fun₀ | ↑x => 1)
    fun_prop
  have h0 : ∀ v ∈ Metric.sphere (0 : s → ℝ) 1, v ≠ 0 := by rintro v hv rfl; /-> hv : 0 ∈ Metric.sphere 0 1  ⊢ False -/ simp at hv
  obtain ⟨v, hv, hmin⟩ := (isCompact_sphere (0 : s → ℝ) 1).exists_isMinOn
    (NormedSpace.sphere_nonempty.2 zero_le_one) (f := fun v => ip (e v) (H (e v)) / ip (e v) (e v))
    ((hc H).continuousOn.div (hc 1).continuousOn fun v hv => (ip_pos (hne v (h0 v hv))).ne')
  --> v : ↥s → ℝ;  hv : v ∈ Metric.sphere 0 1
  --> hmin : IsMinOn (fun v => (ip (e v)) (H (e v)) / (ip (e v)) (e v)) (Metric.sphere 0 1) v
  refine ⟨ip (e v) (H (e v)) / ip (e v) (e v), e v, hne v (h0 v hv),
    (div_mul_cancel₀ _ (ip_pos (hne v (h0 v hv))).ne').symm, fun f hf => ?_⟩
  --> f : W ι;  hf : f.support ⊆ s  ⊢ (ip (e v)) (H (e v)) / (ip (e v)) (e v) * (ip f) f ≤ (ip f) (H f)
  obtain ⟨u, rfl⟩ : ∃ u, e u = f := by
    refine ⟨fun i => f i.1, ?_⟩
    --> ⊢ (e fun i => f ↑i) = f
    simp only [e, Finsupp.smul_single, smul_eq_mul, mul_one]
    --> ⊢ (∑ x, fun₀ | ↑x => f ↑x) = f
    rw [sum_coe_sort s fun n => Finsupp.single n (f n),
      ← Finsupp.sum_of_support_subset f hf Finsupp.single (by simp), Finsupp.sum_single]
  --> ⊢ (ip (e v)) (H (e v)) / (ip (e v)) (e v) * (ip (e u)) (e u) ≤ (ip (e u)) (H (e u))
  by_cases hu : u = 0
  --> hu : u = 0
  · simp [hu, e]
  --> hu : ¬u = 0
  have hn : ‖u‖⁻¹ ≠ 0 := by simpa using hu
  have h := isMinOn_iff.1 hmin (‖u‖⁻¹ • u) (by simp [norm_smul, hu])
  --> h : (ip (e v)) (H (e v)) / (ip (e v)) (e v) ≤ (ip (e (‖u‖⁻¹ • u))) (H (e (‖u‖⁻¹ • u))) / (ip (e (‖u‖⁻¹ • u))) (e (‖u‖⁻¹ • u))
  have hsm : e (‖u‖⁻¹ • u) = ‖u‖⁻¹ • e u := by simp only [e, smul_sum, Pi.smul_apply, smul_assoc]
  simp only [hsm, map_smul, LinearMap.smul_apply, smul_eq_mul, mul_div_mul_left _ _ hn] at h
  --> h : (ip (e v)) (H (e v)) / (ip (e v)) (e v) ≤ (ip (e u)) (H (e u)) / (ip (e u)) (e u)
  exact (le_div_iff₀ (ip_pos (hne u hu))).1 h

lemma ground (ht : Hopping t z) (hU : 0 < U) : ∃ (E : ℝ) (ψ : W ι), ψ ≠ 0 ∧
    Ham t U μ ψ = E • ψ ∧ ∀ f : W ι, E * ip f f ≤ ip f (Ham t U μ f) := by
  obtain ⟨M, hM⟩ := coercive U μ ht hU
  --> M : ℕ;  hM : ∀ (f : W ι), (∀ n ∈ f.support, M < ∑ x, n x) → 0 ≤ (ip f) ((Ham t U μ) f)
  have hz : (0 : ι → ℕ) ∈ Fintype.piFinset fun _ : ι => range (M + 1) := by simp
  --> hz : 0 ∈ Fintype.piFinset fun x => range (M + 1)
  obtain ⟨E, ψ, hψ, hE, hmin⟩ := finite_min (Ham t U μ) _ ⟨0, hz⟩
  --> E : ℝ;  ψ : W ι;  hψ : ψ ≠ 0;  hE : (ip ψ) ((Ham t U μ) ψ) = E * (ip ψ) ψ
  --> hmin : ∀ (f : W ι), (f.support ⊆ Fintype.piFinset fun x => range (M + 1)) → E * (ip f) f ≤ (ip f) ((Ham t U μ) f)
  have hE0 : E ≤ 0 := by
    have := hmin (Finsupp.single 0 1) (Finsupp.support_single_subset.trans (singleton_subset_iff.2 hz))
    --> this : (E * (ip fun₀ | 0 => 1) fun₀ | 0 => 1) ≤ (ip fun₀ | 0 => 1) ((Ham t U μ) fun₀ | 0 => 1)
    simpa [Ham_apply, an_single, ip_single] using this
  have hall : ∀ f : W ι, E * ip f f ≤ ip f (Ham t U μ f) := by
    intro f
    --> f : W ι
    obtain ⟨a, b, rfl, ha, hb⟩ : ∃ a b : W ι, a + b = f ∧ (∀ n ∈ a.support, ∑ x, n x ≤ M) ∧
        ∀ n : ι → ℕ, ∑ x, n x ≤ M → b n = 0 :=
      ⟨f.filter fun n => ∑ x, n x ≤ M, f - f.filter fun n => ∑ x, n x ≤ M, by simp,
        by simp, fun n hn => by simp [hn]⟩
    --> ⊢ E * (ip (a + b)) (a + b) ≤ (ip (a + b)) ((Ham t U μ) (a + b))
    have h1 := hmin a fun n hn => Fintype.mem_piFinset.2 fun x => mem_range.2 (Nat.lt_succ_of_le
      ((single_le_sum (f := n) (by simp) (mem_univ x)).trans (ha n hn)))
    --> h1 : E * (ip a) a ≤ (ip a) ((Ham t U μ) a)
    have h2 := hM b fun n hn => not_le.1 fun h => Finsupp.mem_support_iff.1 hn (hb n h)
    --> h2 : 0 ≤ (ip b) ((Ham t U μ) b)
    have h3 : ip a b = 0 := by rw [ip_apply]; /-> ⊢ ∑ n ∈ a.support, a n * b n = 0 -/ exact sum_eq_zero fun n hn => by simp [hb n (ha n hn)]
    have h4 : ip a (Ham t U μ b) = 0 := by
      rw [ip_apply]; refine sum_eq_zero fun n hn => ?_
      --> n : ι → ℕ;  hn : n ∈ a.support  ⊢ a n * ((Ham t U μ) b) n = 0
      have : ∀ x y, cr y (an x b) n = 0 := by
        intro x y
        --> x y : ι
        rw [cr_apply, an_apply]
        --> ⊢ √↑(n y) * (√(↑((n - Pi.single y 1) x) + 1) * b (n - Pi.single y 1 + Pi.single x 1)) = 0
        by_cases h0 : n y = 0
        --> h0 : n y = 0
        · simp [h0]
        --> h0 : ¬n y = 0
        · have := ha n hn
          --> this : ∑ x, n x ≤ M
          rw [← sub_add_e h0] at this
          --> this : ∑ x, (n - Pi.single y 1 + Pi.single y 1) x ≤ M
          rw [hb]; /-> ⊢ √↑(n y) * (√(↑((n - Pi.single y 1) x) + 1) * 0) = 0 -/ · simp
          --> ⊢ ∑ x_1, (n - Pi.single y 1 + Pi.single x 1) x_1 ≤ M
          simpa only [Pi.add_apply, sum_add_distrib, sum_pi_single', mem_univ, if_true] using this
      simp [Ham_apply, Finsupp.finsetSum_apply, this, num_apply _ (cr _ _)]
    have h5 : ip b (Ham t U μ a) = 0 := by rw [ip_comm, ip_Ham t U μ ht.symm, h4]
    simp only [map_add, LinearMap.add_apply, ip_comm b a, h3, h4, h5]
    --> ⊢ E * ((ip a) a + 0 + (0 + (ip b) b)) ≤ (ip a) ((Ham t U μ) a) + 0 + (0 + (ip b) ((Ham t U μ) b))
    nlinarith [ip_nonneg b]
  refine ⟨E, ψ, hψ, ip_ext fun u => ?_, hall⟩
  --> u : W ι  ⊢ (ip u) ((Ham t U μ) ψ) = (ip u) (E • ψ)
  have := discrim_le_zero (a := ip u (Ham t U μ u) - E * ip u u)
    (b := 2 * (ip u (Ham t U μ ψ) - E * ip u ψ)) (c := 0) (fun r => by
      --> r : ℝ
      --> ⊢ 0 ≤ ((ip u) ((Ham t U μ) u) - E * (ip u) u) * (r * r) + 2 * ((ip u) ((Ham t U μ) ψ) - E * (ip u) ψ) * r + 0
      have := hall (ψ + r • u)
      --> this : E * (ip (ψ + r • u)) (ψ + r • u) ≤ (ip (ψ + r • u)) ((Ham t U μ) (ψ + r • u))
      simp only [map_add, map_smul, LinearMap.add_apply, LinearMap.smul_apply, smul_eq_mul,
        ip_comm ψ u, ip_comm ψ (Ham t U μ u), ip_Ham t U μ ht.symm, hE] at this
      --> this : E * ((ip ψ) ψ + r * (ip u) ψ + r * ((ip u) ψ + r * (ip u) u)) ≤ E * (ip ψ) ψ + r * (ip u) ((Ham t U μ) ψ) + r * ((ip u) ((Ham t U μ) ψ) + r * (ip u) ((Ham t U μ) u))
      linarith)
  --> this : discrim ((ip u) ((Ham t U μ) u) - E * (ip u) u) (2 * ((ip u) ((Ham t U μ) ψ) - E * (ip u) ψ)) 0 ≤ 0
  simp only [discrim, mul_zero, sub_zero] at this
  --> this : (2 * ((ip u) ((Ham t U μ) ψ) - E * (ip u) ψ)) ^ 2 ≤ 0
  have := pow_eq_zero_iff two_ne_zero |>.1 (le_antisymm this (sq_nonneg _))
  --> this : 2 * ((ip u) ((Ham t U μ) ψ) - E * (ip u) ψ) = 0
  simp only [map_smul, smul_eq_mul]; /-> ⊢ (ip u) ((Ham t U μ) ψ) = E * (ip u) ψ -/ linarith

/-! ## The moments of the ground state, averaged over the symmetries -/
abbrev Form (ι : Type) := Multiset ι → Multiset ι → Multiset ι → Multiset ι → ℝ

structure Pos (F : Form ι) : Prop where
  symm : ∀ a b c d, F a b c d = F c d a b
  pos : ∀ (κ : Type) [Fintype κ] (c : κ → ℝ) (a b : κ → Multiset ι),
    0 ≤ ∑ i, ∑ j, c i * F (a i) (b i) (a j) (b j) * c j

variable (t)

/-- The part of the commutator with `H` that comes from the creators `a`. -/
def Dop (F : Multiset ι → Multiset ι → ℝ) (a b : Multiset ι) : ℝ :=
  (a.map fun x => U * F (x ::ₘ a) (x ::ₘ b) + (U / 2 * ((a.count x : ℝ) - 1) - μ) * F a b
    - ∑ y, t x y * F (y ::ₘ a.erase x) b).sum

def Kop (Q : Form ι) : Form ι := fun a b c d =>
  Dop t U μ (fun a b => Q a b c d) a b - Dop t U μ (fun b a => Q a b c d) b a

def Sym (σ : Equiv.Perm ι) : Prop := ∀ x y, t (σ x) (σ y) = t x y

/-- `Q a b c d` is the inner product of `b†^a b^b ψ` and `b†^c b^d ψ`. -/
structure Mom (Q : Form ι) (e : ℝ) : Prop where
  gram : Pos Q
  kkt : Pos (Kop t U μ Q)
  eom : ∀ a b, Kop t U μ Q a b 0 0 = 0
  move : ∀ x a b c d, Q (x ::ₘ a) b c d = Q a b c (x ::ₘ d) + c.count x * Q a b (c.erase x) d
  inv : ∀ σ, Sym t σ → ∀ a b c d : Multiset ι, Q (a.map σ) (b.map σ) (c.map σ) (d.map σ) = Q a b c d
  one : Q 0 0 0 0 = 1
  energy : ∀ o, e = U / 2 * Q 0 (.replicate 2 o) 0 (.replicate 2 o) - μ * Q 0 {o} 0 {o}
    - ∑ y, t o y * Q 0 {y} 0 {o}
  box : ∀ o a, Q 0 a 0 a ≤ ∑ j ∈ range (a.card + 1),
    a.card.stirlingSecond j * Q 0 (.replicate j o) 0 (.replicate j o)
  merge : ∀ (o : ι) (a : Multiset ι) (K : ℕ) (c : ℕ → ℝ),
    (∀ n : ℕ, ∏ x, (n.descFactorial (a.count x) : ℝ) = ∑ j ∈ range K, c j * n.descFactorial j) →
    Q 0 a 0 a ≤ ∑ j ∈ range K, c j * Q 0 (.replicate j o) 0 (.replicate j o)

lemma msum (a : Multiset ι) (F : ι → ℝ) : (a.map F).sum = ∑ x, (a.count x : ℝ) * F x := by
  induction a using Multiset.induction with
  | empty => simp
  | cons y a ih => simp [ih, Multiset.count_cons, add_mul, sum_add_distrib, add_comm]

lemma pos_of (B : W ι →ₗ[ℝ] W ι →ₗ[ℝ] ℝ) (hs : ∀ f g, B f g = B g f) (hp : ∀ f, 0 ≤ B f f)
    (v : Multiset ι → Multiset ι → W ι) : Pos fun a b c d => B (v a b) (v c d) := by
  refine ⟨fun _ _ _ _ => hs _ _, fun κ _ c a b => ?_⟩
  --> κ : Type;  x✝ : Fintype κ;  c : κ → ℝ;  a b : κ → Multiset ι
  --> ⊢ 0 ≤ ∑ i, ∑ j, c i * (B (v (a i) (b i))) (v (a j) (b j)) * c j
  refine (hp (∑ i, c i • v (a i) (b i))).trans_eq ?_
  --> ⊢ (B (∑ i, c i • v (a i) (b i))) (∑ i, c i • v (a i) (b i)) = …
  simp only [map_sum, map_smul, LinearMap.sum_apply, LinearMap.smul_apply, smul_eq_mul, mul_sum]
  --> ⊢ ∑ x, ∑ i, c x * (c i * (B (v (a i) (b i))) (v (a x) (b x))) = …
  exact sum_congr rfl fun i _ => sum_congr rfl fun j _ => by rw [hs]; /-> i : κ;  x✝¹ : i ∈ univ;  j : κ;  x✝ : j ∈ univ  ⊢ c i * (c j * (B (v (a i) (b i))) (v (a j) (b j))) = c i * (B (v (a i) (b i))) (v (a j) (b j)) * c j -/ ring

lemma stirling_sum (n k : ℕ) : ∑ j ∈ range (k + 1), k.stirlingSecond j * n.descFactorial j = n ^ k := by
  induction k with
  --> ⊢ ∑ j ∈ range (0 + 1), Nat.stirlingSecond 0 j * n.descFactorial j = n ^ 0
  | zero => simp
  | succ k ih =>
    --> ih : ∑ j ∈ range (k + 1), k.stirlingSecond j * n.descFactorial j = n ^ k
    --> ⊢ ∑ j ∈ range (k + 1 + 1), (k + 1).stirlingSecond j * n.descFactorial j = n ^ (k + 1)
    have h := sum_range_succ' (fun j => j * k.stirlingSecond j * n.descFactorial j) (k + 1)
    --> h : ∑ k_1 ∈ range (k + 1 + 1), k_1 * k.stirlingSecond k_1 * n.descFactorial k_1 = ∑ k_1 ∈ range (k + 1), (k_1 + 1) * k.stirlingSecond (k_1 + 1) * n.descFactorial (k_1 + 1) + 0 * k.stirlingSecond 0 * n.descFactorial 0
    rw [sum_range_succ, Nat.stirlingSecond_eq_zero_of_lt (Nat.lt_succ_self k)] at h
    --> h : ∑ x ∈ range (k + 1), x * k.stirlingSecond x * n.descFactorial x + (k + 1) * 0 * n.descFactorial (k + 1) = …
    simp only [mul_zero, zero_mul, add_zero] at h
    --> h : ∑ x ∈ range (k + 1), x * k.stirlingSecond x * n.descFactorial x = ∑ k_1 ∈ range (k + 1), (k_1 + 1) * k.stirlingSecond (k_1 + 1) * n.descFactorial (k_1 + 1)
    rw [sum_range_succ', pow_succ, ← ih, sum_mul]
    --> ⊢ ∑ k_1 ∈ range (k + 1), (k + 1).stirlingSecond (k_1 + 1) * n.descFactorial (k_1 + 1) + (k + 1).stirlingSecond 0 * n.descFactorial 0 = ∑ i ∈ range (k + 1), k.stirlingSecond i * n.descFactorial i * n
    simp only [Nat.stirlingSecond_succ_succ, Nat.stirlingSecond_succ_zero, zero_mul, add_zero,
      add_mul _ _ (n.descFactorial _)]
    --> ⊢ ∑ k_1 ∈ range (k + 1), ((k_1 + 1) * k.stirlingSecond (k_1 + 1) * n.descFactorial (k_1 + 1) + k.stirlingSecond k_1 * n.descFactorial (k_1 + 1)) = …
    rw [sum_add_distrib, ← h, ← sum_add_distrib]
    --> ⊢ ∑ x ∈ range (k + 1), (x * k.stirlingSecond x * n.descFactorial x + k.stirlingSecond x * n.descFactorial (x + 1)) = …
    refine sum_congr rfl fun j _ => ?_
    --> j : ℕ;  x✝ : j ∈ range (k + 1)
    --> ⊢ j * k.stirlingSecond j * n.descFactorial j + k.stirlingSecond j * n.descFactorial (j + 1) = k.stirlingSecond j * n.descFactorial j * n
    rw [Nat.descFactorial_succ]
    --> ⊢ … + k.stirlingSecond j * ((n - j) * n.descFactorial j) = …
    rcases lt_or_ge n j with hj | hj
    --> hj : n < j
    · simp [Nat.descFactorial_eq_zero_iff_lt.2 hj]
    --> hj : j ≤ n
    · zify [hj]; /-> ⊢ ↑j * ↑(k.stirlingSecond j) * ↑(n.descFactorial j) + ↑(k.stirlingSecond j) * ((↑n - ↑j) * ↑(n.descFactorial j)) = ↑(k.stirlingSecond j) * ↑(n.descFactorial j) * ↑n -/ ring

lemma amgm (a : Multiset ι) (ha : a.card ≠ 0) (n : ι → ℕ) :
    ((a.map n).prod : ℝ) ≤ ∑ x, (a.count x : ℝ) / a.card * (n x : ℝ) ^ a.card := by
  have hk : (a.card : ℝ) ≠ 0 := by exact_mod_cast ha
  refine le_trans (le_of_eq ?_) (Real.geom_mean_le_arith_mean_weighted univ _ _
    (fun _ _ => by positivity) ?_ (fun _ _ => by positivity))
  --> ⊢ ↑(Multiset.map n a).prod = ∏ i, (↑(n i) ^ a.card) ^ (↑(Multiset.count i a) / ↑a.card)
  · rw [prod_multiset_map_count, prod_subset (subset_univ _) (by intro x _ hx; /-> x : ι;  a✝ : x ∈ univ;  hx : x ∉ a.toFinset  ⊢ n x ^ Multiset.count x a = 1 -/ simp_all)]
    --> ⊢ ↑(∏ x, n x ^ Multiset.count x a) = ∏ i, (↑(n i) ^ a.card) ^ (↑(Multiset.count i a) / ↑a.card)
    push_cast
    --> ⊢ ∏ x, ↑(n x) ^ Multiset.count x a = ∏ i, (↑(n i) ^ a.card) ^ (↑(Multiset.count i a) / ↑a.card)
    refine prod_congr rfl fun x _ => ?_
    --> x : ι;  x✝ : x ∈ univ
    --> ⊢ ↑(n x) ^ Multiset.count x a = (↑(n x) ^ a.card) ^ (↑(Multiset.count x a) / ↑a.card)
    rw [← Real.rpow_natCast _ a.card, ← Real.rpow_mul (by positivity), mul_div_cancel₀ _ hk,
      Real.rpow_natCast]
  --> ⊢ ∑ i, ↑(Multiset.count i a) / ↑a.card = 1
  · rw [← sum_div, div_eq_one_iff_eq hk]; /-> ⊢ ∑ i, ↑(Multiset.count i a) = ↑a.card -/ simpa using (msum a fun _ => 1).symm

lemma box_one (ψ : W ι) (a : Multiset ι) (ha : a.card ≠ 0) : ip (AN a ψ) (AN a ψ) ≤
    ∑ x, (a.count x : ℝ) / a.card * ∑ j ∈ range (a.card + 1),
      a.card.stirlingSecond j * ip (AN (.replicate j x) ψ) (AN (.replicate j x) ψ) := by
  have h : ∀ b, ip (AN b ψ) (AN b ψ) = ∑ n ∈ ψ.support, ψ n * CR b (AN b ψ) n := by
    intro b; /-> b : Multiset ι -/ rw [← ip_CR, ip_comm, ip_apply]
  have h2 : ∀ x, ∑ j ∈ range (a.card + 1), a.card.stirlingSecond j *
      ip (AN (.replicate j x) ψ) (AN (.replicate j x) ψ) = ∑ n ∈ ψ.support, (n x : ℝ) ^ a.card * ψ n ^ 2 := by
    intro x
    --> x : ι
    simp only [h, diag_rep, mul_sum]
    --> ⊢ ∑ x_1 ∈ range (a.card + 1), ∑ i ∈ ψ.support, ↑(a.card.stirlingSecond x_1) * (ψ i * (↑((i x).descFactorial x_1) * ψ i)) = …
    rw [sum_comm]; refine sum_congr rfl fun n _ => ?_
    --> n : ι → ℕ;  x✝ : n ∈ ψ.support
    --> ⊢ ∑ x_1 ∈ range (a.card + 1), ↑(a.card.stirlingSecond x_1) * (ψ n * (↑((n x).descFactorial x_1) * ψ n)) = ↑(n x) ^ a.card * ψ n ^ 2
    rw [← Nat.cast_pow, ← stirling_sum]; push_cast
    --> ⊢ … = (∑ x_1 ∈ range (a.card + 1), ↑(a.card.stirlingSecond x_1) * ↑((n x).descFactorial x_1)) * ψ n ^ 2
    rw [sum_mul]; /-> ⊢ … = ∑ i ∈ range (a.card + 1), ↑(a.card.stirlingSecond i) * ↑((n x).descFactorial i) * ψ n ^ 2 -/ exact sum_congr rfl fun _ _ => by ring
  simp only [h2]
  --> ⊢ (ip ((AN a) ψ)) ((AN a) ψ) ≤ ∑ x, ↑(Multiset.count x a) / ↑a.card * ∑ n ∈ ψ.support, ↑(n x) ^ a.card * ψ n ^ 2
  simp only [h, mul_sum]
  --> ⊢ ∑ n ∈ ψ.support, ψ n * ((CR a) ((AN a) ψ)) n ≤ ∑ x, ∑ i ∈ ψ.support, ↑(Multiset.count x a) / ↑a.card * (↑(i x) ^ a.card * ψ i ^ 2)
  rw [sum_comm]; refine sum_le_sum fun n _ => ?_
  --> n : ι → ℕ;  x✝ : n ∈ ψ.support
  --> ⊢ ψ n * ((CR a) ((AN a) ψ)) n ≤ ∑ x, ↑(Multiset.count x a) / ↑a.card * (↑(n x) ^ a.card * ψ n ^ 2)
  obtain ⟨c, hc, hg⟩ := diag_le a n
  --> c : ℕ;  hc : c ≤ (Multiset.map n a).prod;  hg : ∀ (g : W ι), ((CR a) ((AN a) g)) n = ↑c * g n
  have := mul_le_mul_of_nonneg_right ((Nat.cast_le.2 hc).trans (amgm a ha n)) (sq_nonneg (ψ n))
  --> this : ↑c * ψ n ^ 2 ≤ (∑ x, ↑(Multiset.count x a) / ↑a.card * ↑(n x) ^ a.card) * ψ n ^ 2
  simp only [hg, ← mul_assoc, ← sum_mul]; /-> ⊢ ψ n * ↑c * ψ n ≤ (∑ i, ↑(Multiset.count i a) / ↑a.card * ↑(n i) ^ a.card) * ψ n ^ 2 -/ linarith

variable {t}

lemma Dop_map {σ : Equiv.Perm ι} (hσ : Sym t σ) (F : Multiset ι → Multiset ι → ℝ) (a b : Multiset ι) :
    Dop t U μ (fun a b => F (a.map σ) (b.map σ)) a b = Dop t U μ F (a.map σ) (b.map σ) := by
  simp only [Dop, Multiset.map_map, Function.comp, Multiset.map_cons,
    Multiset.count_map_eq_count' _ _ σ.injective, Multiset.map_erase _ σ.injective]
  congr 2; ext x
  --> x : ι  ⊢ (long)
  rw [← Equiv.sum_comp σ (fun y => t (σ x) y * _)]
  simp only [hσ _ _]

lemma Dop_sum {κ : Type} (s : Finset κ) (c : ℝ) (F : κ → Multiset ι → Multiset ι → ℝ) (a b : Multiset ι) :
    Dop t U μ (fun a b => ∑ i ∈ s, c * F i a b) a b = ∑ i ∈ s, c * Dop t U μ (F i) a b := by
  classical
  induction s using Finset.induction with
  --> ⊢ Dop t U μ (fun a b => ∑ i ∈ ∅, c * F i a b) a b = ∑ i ∈ ∅, c * Dop t U μ (F i) a b
  | empty => simp [Dop]
  | insert i s hi ih =>
    --> i : κ;  hi : i ∉ s
    --> ih : Dop t U μ (fun a b => ∑ i ∈ s, c * F i a b) a b = ∑ i ∈ s, c * Dop t U μ (F i) a b
    --> ⊢ Dop t U μ (fun a b => ∑ i ∈ insert i s, c * F i a b) a b = ∑ i ∈ insert i s, c * Dop t U μ (F i) a b
    simp only [sum_insert hi, ← ih]
    --> ⊢ Dop t U μ (fun a b => c * F i a b + ∑ i ∈ s, c * F i a b) a b = c * Dop t U μ (F i) a b + Dop t U μ (fun a b => ∑ i ∈ s, c * F i a b) a b
    simp only [Dop, msum]
    rw [mul_sum univ, ← sum_add_distrib]
    refine sum_congr rfl fun x _ => ?_
    --> x : ι;  x✝ : x ∈ univ  ⊢ (long)
    simp only [mul_add (t x _), sum_add_distrib, mul_left_comm (t x _) c, ← mul_sum univ _ c]
    ring

theorem exists_mom (ht : Hopping t z) (hU : 0 < U) (htr : ∀ x y, ∃ σ, Sym t σ ∧ σ x = y) :
    ∃ (E : ℝ) (Q : Form ι), Mom t U μ Q (E / Fintype.card ι) ∧
      ∀ f : W ι, E * ip f f ≤ ip f (Ham t U μ f) := by
  obtain ⟨E, ψ, hψ, hE, hmin⟩ := ground U μ ht hU
  --> E : ℝ;  ψ : W ι;  hψ : ψ ≠ 0;  hE : (Ham t U μ) ψ = E • ψ
  --> hmin : ∀ (f : W ι), E * (ip f) f ≤ (ip f) ((Ham t U μ) f)
  obtain ⟨G, hG⟩ : ∃ G : Finset (Equiv.Perm ι), ∀ σ, σ ∈ G ↔ Sym t σ :=
    ⟨(Set.toFinite {σ | Sym t σ}).toFinset, fun σ => Set.Finite.mem_toFinset _⟩
  have hcard : (0 : ℝ) < G.card := by exact_mod_cast card_pos.2 ⟨1, (hG _).2 fun _ _ => rfl⟩
  have hpp := ip_pos hψ
  --> hpp : 0 < (ip ψ) ψ
  obtain ⟨k, hk, hk1⟩ : ∃ k : ℝ, 0 ≤ k ∧ G.card * (k * ip ψ ψ) = 1 :=
    ⟨1 / (G.card * ip ψ ψ), by positivity, by field_simp⟩
  have hre : ∀ τ, Sym t τ → ∀ F : Equiv.Perm ι → ℝ, ∑ σ ∈ G, F (σ * τ) = ∑ σ ∈ G, F σ := by
    intro τ hτ F
    --> τ : Equiv.Perm ι;  hτ : Sym t τ;  F : Equiv.Perm ι → ℝ
    refine sum_equiv (Equiv.mulRight τ) (fun σ => ?_) fun _ _ => rfl
    --> σ : Equiv.Perm ι  ⊢ σ ∈ G ↔ (Equiv.mulRight τ) σ ∈ G
    simp only [hG, Sym, Equiv.coe_mulRight, Equiv.Perm.mul_apply]
    --> ⊢ (∀ (x y : ι), t (σ x) (σ y) = t x y) ↔ ∀ (x y : ι), t (σ (τ x)) (σ (τ y)) = t x y
    rw [τ.surjective.forall₂]; /-> ⊢ (∀ (x₁ x₂ : ι), t (σ (τ x₁)) (σ (τ x₂)) = t (τ x₁) (τ x₂)) ↔ ∀ (x y : ι), t (σ (τ x)) (σ (τ y)) = t x y -/ simp only [hτ _ _]
  have hpt : ∀ x y (F : ι → ℝ), ∑ σ ∈ G, F (σ y) = ∑ σ ∈ G, F (σ x) := by
    intro x y F
    --> x y : ι;  F : ι → ℝ
    obtain ⟨τ, hτ, rfl⟩ := htr x y
    --> τ : Equiv.Perm ι;  hτ : Sym t τ  ⊢ ∑ σ ∈ G, F (σ (τ x)) = ∑ σ ∈ G, F (σ x)
    exact hre τ hτ fun σ => F (σ x)
  let av : Form ι → Form ι := fun F a b c d => ∑ σ ∈ G, k * F (a.map σ) (b.map σ) (c.map σ) (d.map σ)
  have hav : ∀ F, Pos F → Pos (av F) := by
    refine fun F hF => ⟨fun a b c d => sum_congr rfl fun σ _ => by rw [hF.symm], fun κ _ c a b => ?_⟩
    --> F : Form ι;  hF : Pos F;  κ : Type;  x✝ : Fintype κ;  c : κ → ℝ;  a b : κ → Multiset ι
    --> ⊢ 0 ≤ ∑ i, ∑ j, c i * av F (a i) (b i) (a j) (b j) * c j
    refine (sum_nonneg (s := G) fun σ _ => mul_nonneg hk
      (hF.pos κ c (fun i => (a i).map σ) fun i => (b i).map σ)).trans_eq ?_
    --> ⊢ ∑ i ∈ G, k * ∑ i_1, ∑ j, c i_1 * F (Multiset.map (⇑i) (a i_1)) (Multiset.map (⇑i) (b i_1)) (Multiset.map (⇑i) (a j)) (Multiset.map (⇑i) (b j)) * c j = …
    simp only [av, mul_sum, sum_mul]
    --> ⊢ ∑ x ∈ G, ∑ x_1, ∑ i, k * (c x_1 * F (Multiset.map (⇑x) (a x_1)) (Multiset.map (⇑x) (b x_1)) (Multiset.map (⇑x) (a i)) (Multiset.map (⇑x) (b i)) * c i) = ∑ x, ∑ x_1, ∑ i ∈ G, c x * (k * F (Multiset.map (⇑i) (a x)) (Multiset.map (⇑i) (b x)) (Multiset.map (⇑i) (a x_1)) (Multiset.map (⇑i) (b x_1))) * c x_1
    rw [sum_comm]; refine sum_congr rfl fun i _ => ?_
    --> i : κ;  x✝ : i ∈ univ
    --> ⊢ ∑ x ∈ G, ∑ i_1, k * (c i * F (Multiset.map (⇑x) (a i)) (Multiset.map (⇑x) (b i)) (Multiset.map (⇑x) (a i_1)) (Multiset.map (⇑x) (b i_1)) * c i_1) = ∑ x, ∑ i_1 ∈ G, c i * (k * F (Multiset.map (⇑i_1) (a i)) (Multiset.map (⇑i_1) (b i)) (Multiset.map (⇑i_1) (a x)) (Multiset.map (⇑i_1) (b x))) * c x
    rw [sum_comm]; /-> ⊢ ∑ y, ∑ x ∈ G, k * (c i * F (Multiset.map (⇑x) (a i)) (Multiset.map (⇑x) (b i)) (Multiset.map (⇑x) (a y)) (Multiset.map (⇑x) (b y)) * c y) = … -/ exact sum_congr rfl fun _ _ => sum_congr rfl fun _ _ => by ring
  have hK : ∀ F, Kop t U μ (av F) = av (Kop t U μ F) := by
    intro F; funext a b c d
    --> F : Form ι;  a b c d : Multiset ι  ⊢ Kop t U μ (av F) a b c d = av (Kop t U μ F) a b c d
    simp only [Kop, av, Dop_sum, ← sum_sub_distrib, ← mul_sub]
    refine sum_congr rfl fun σ hσ => ?_
    --> σ : Equiv.Perm ι;  hσ : σ ∈ G  ⊢ (long)
    rw [← Dop_map U μ ((hG σ).1 hσ), ← Dop_map U μ ((hG σ).1 hσ)]
  let Q : Form ι := fun a b c d => ip (CR a (AN b ψ)) (CR c (AN d ψ))
  let B : W ι →ₗ[ℝ] W ι →ₗ[ℝ] ℝ := ip ∘ₗ Ham t U μ - E • ip
  have hB : ∀ f g, B f g = ip (Ham t U μ f) g - E * ip f g := fun _ _ => rfl
  have hQ : Kop t U μ Q = fun a b c d => B (CR a (AN b ψ)) (CR c (AN d ψ)) := by
    funext a b c d
    --> a b c d : Multiset ι  ⊢ Kop t U μ Q a b c d = (B ((CR a) ((AN b) ψ))) ((CR c) ((AN d) ψ))
    rw [hB, Ham_CR, Ham_AN t U μ ht.symm, hE]
    simp only [Kop, Dop, msum, Q, map_sum, map_sub, map_add, map_smul, LinearMap.sum_apply,
      LinearMap.sub_apply, LinearMap.add_apply, LinearMap.smul_apply, smul_eq_mul, CR_cons, AN_cons, CR_cr]
    ring
  have hPQ : Pos Q := pos_of ip ip_comm ip_nonneg fun a b => CR a (AN b ψ)
  clear_value B
  refine ⟨E, av Q, ⟨hav Q hPQ, ?_, ?_, ?_, ?_, ?_, ?_, ?_, ?_⟩, hmin⟩
  --> ⊢ Pos (Kop t U μ (av Q))
  · rw [hK]
    --> ⊢ Pos (av (Kop t U μ Q))
    refine hav (Kop t U μ Q) ?_
    --> ⊢ Pos (Kop t U μ Q)
    rw [hQ]
    --> ⊢ Pos fun a b c d => (B ((CR a) ((AN b) ψ))) ((CR c) ((AN d) ψ))
    refine pos_of B (fun f g => ?_) (fun f => ?_) fun a b => CR a (AN b ψ)
    --> f g : W ι  ⊢ (B f) g = (B g) f
    · rw [hB, hB, ip_Ham t U μ ht.symm, ip_comm f, ip_comm f]
    --> f : W ι  ⊢ 0 ≤ (B f) f
    · rw [hB, ip_comm]; /-> ⊢ 0 ≤ (ip f) ((Ham t U μ) f) - E * (ip f) f -/ linarith [hmin f]
  --> ⊢ ∀ (a b : Multiset ι), Kop t U μ (av Q) a b 0 0 = 0
  · intro a b
    --> a b : Multiset ι
    simp [hK, hQ, av, hB, ip_Ham t U μ ht.symm, hE]
  --> ⊢ ∀ (x : ι) (a b c d : Multiset ι), av Q (x ::ₘ a) b c d = av Q a b c (x ::ₘ d) + ↑(Multiset.count x c) * av Q a b (c.erase x) d
  · intro x a b c d
    --> x : ι;  a b c d : Multiset ι
    simp only [av, mul_sum, ← sum_add_distrib]
    --> ⊢ ∑ σ ∈ G, k * Q (Multiset.map (⇑σ) (x ::ₘ a)) (Multiset.map (⇑σ) b) (Multiset.map (⇑σ) c) (Multiset.map (⇑σ) d) = ∑ x_1 ∈ G, (k * Q (Multiset.map (⇑x_1) a) (Multiset.map (⇑x_1) b) (Multiset.map (⇑x_1) c) (Multiset.map (⇑x_1) (x ::ₘ d)) + ↑(Multiset.count x c) * (k * Q (Multiset.map (⇑x_1) a) (Multiset.map (⇑x_1) b) (Multiset.map (⇑x_1) (c.erase x)) (Multiset.map (⇑x_1) d)))
    refine sum_congr rfl fun σ _ => ?_
    --> σ : Equiv.Perm ι;  x✝ : σ ∈ G
    --> ⊢ … = k * Q (Multiset.map (⇑σ) a) (Multiset.map (⇑σ) b) (Multiset.map (⇑σ) c) (Multiset.map (⇑σ) (x ::ₘ d)) + ↑(Multiset.count x c) * (k * Q (Multiset.map (⇑σ) a) (Multiset.map (⇑σ) b) (Multiset.map (⇑σ) (c.erase x)) (Multiset.map (⇑σ) d))
    simp only [Q, Multiset.map_cons, CR_cons, AN_cons, ip_cr, an_CR, map_add, map_smul, smul_eq_mul,
      Multiset.count_map_eq_count' _ _ σ.injective, Multiset.map_erase _ σ.injective]
    ring
  --> ⊢ ∀ (σ : Equiv.Perm ι), Sym t σ → ∀ (a b c d : Multiset ι), av Q (Multiset.map (⇑σ) a) (Multiset.map (⇑σ) b) (Multiset.map (⇑σ) c) (Multiset.map (⇑σ) d) = av Q a b c d
  · intro τ hτ a b c d
    --> τ : Equiv.Perm ι;  hτ : Sym t τ;  a b c d : Multiset ι
    --> ⊢ av Q (Multiset.map (⇑τ) a) (Multiset.map (⇑τ) b) (Multiset.map (⇑τ) c) (Multiset.map (⇑τ) d) = av Q a b c d
    simp only [av, Multiset.map_map]
    --> ⊢ ∑ x ∈ G, k * Q (Multiset.map (⇑x ∘ ⇑τ) a) (Multiset.map (⇑x ∘ ⇑τ) b) (Multiset.map (⇑x ∘ ⇑τ) c) (Multiset.map (⇑x ∘ ⇑τ) d) = ∑ σ ∈ G, k * Q (Multiset.map (⇑σ) a) (Multiset.map (⇑σ) b) (Multiset.map (⇑σ) c) (Multiset.map (⇑σ) d)
    exact hre τ hτ fun σ => k * Q (a.map σ) (b.map σ) (c.map σ) (d.map σ)
  --> ⊢ av Q 0 0 0 0 = 1
  · simpa [av, Q] using hk1
  --> ⊢ ∀ (o : ι), E / ↑(Fintype.card ι) = U / 2 * av Q 0 (Multiset.replicate 2 o) 0 (Multiset.replicate 2 o) - μ * av Q 0 {o} 0 {o} - ∑ y, t o y * av Q 0 {y} 0 {o}
  · intro o
    --> o : ι
    let F : ι → ℝ := fun x => U / 2 * Q 0 (.replicate 2 x) 0 (.replicate 2 x) - μ * Q 0 {x} 0 {x}
      - ∑ y, t x y * Q 0 {y} 0 {x}
    have h1 : ∑ x, F x = E * ip ψ ψ := by
      rw [← smul_eq_mul, ← map_smul, ← hE, Ham_apply, map_sum]
      --> ⊢ ∑ x, F x = ∑ x, (ip ψ) ((U / 2) • (cr x) ((an x) ((cr x) ((an x) ψ))) - (U / 2 + μ) • (cr x) ((an x) ψ) - ∑ y, t x y • (cr y) ((an x) ψ))
      refine sum_congr rfl fun x _ => ?_
      --> x : ι;  x✝ : x ∈ univ
      --> ⊢ F x = (ip ψ) ((U / 2) • (cr x) ((an x) ((cr x) ((an x) ψ))) - (U / 2 + μ) • (cr x) ((an x) ψ) - ∑ y, t x y • (cr y) ((an x) ψ))
      simp only [F, Q, Multiset.replicate_succ, Multiset.replicate_zero, ← Multiset.cons_zero, AN_cons,
        AN_zero, CR_zero, ip_an, ccr, if_true, map_add, map_sub, map_sum, map_smul, smul_eq_mul]
      --> ⊢ U / 2 * (ip ψ) ((cr x) ((cr x) ((an x) ((an x) ψ)))) - μ * (ip ψ) ((cr x) ((an x) ψ)) - ∑ x_1, t x x_1 * (ip ψ) ((cr x_1) ((an x) ψ)) = U / 2 * ((ip ψ) ((cr x) ((cr x) ((an x) ((an x) ψ)))) + (ip ψ) ((cr x) ((an x) ψ))) - (U / 2 + μ) * (ip ψ) ((cr x) ((an x) ψ)) - ∑ x_1, t x x_1 * (ip ψ) ((cr x_1) ((an x) ψ))
      ring
    have h2 : (Fintype.card ι : ℝ) * ∑ σ ∈ G, F (σ o) = G.card * (E * ip ψ ψ) := by
      have := sum_comm (s := univ) (t := G) (f := fun x σ => F (σ x))
      --> this : ∑ x, ∑ y ∈ G, F (y x) = ∑ y ∈ G, ∑ x, F (y x)
      simp only [Equiv.sum_comp, h1] at this
      --> this : ∑ x, ∑ y ∈ G, F (y x) = ∑ x ∈ G, E * (ip ψ) ψ
      rw [sum_congr rfl fun x _ => hpt o x F] at this
      --> this : ∑ x, ∑ σ ∈ G, F (σ o) = ∑ x ∈ G, E * (ip ψ) ψ
      simpa using this
    have : Nonempty ι := ⟨o⟩
    have h3 : E / Fintype.card ι = k * ∑ σ ∈ G, F (σ o) := by
      rw [div_eq_iff (by positivity)]; /-> ⊢ E = (k * ∑ σ ∈ G, F (σ o)) * ↑(Fintype.card ι) -/ linear_combination -k * h2 - E * hk1
    simp only [h3, av, mul_sum]
    --> ⊢ ∑ i ∈ G, k * F (i o) = ∑ i ∈ G, U / 2 * (k * Q (Multiset.map (⇑i) 0) (Multiset.map (⇑i) (Multiset.replicate 2 o)) (Multiset.map (⇑i) 0) (Multiset.map (⇑i) (Multiset.replicate 2 o))) - ∑ i ∈ G, μ * (k * Q (Multiset.map (⇑i) 0) (Multiset.map ⇑i {o}) (Multiset.map (⇑i) 0) (Multiset.map ⇑i {o})) - ∑ x, ∑ i ∈ G, t o x * (k * Q (Multiset.map (⇑i) 0) (Multiset.map ⇑i {x}) (Multiset.map (⇑i) 0) (Multiset.map ⇑i {o}))
    rw [sum_comm (s := univ), ← sum_sub_distrib, ← sum_sub_distrib]
    --> ⊢ ∑ i ∈ G, k * F (i o) = ∑ x ∈ G, (U / 2 * (k * Q (Multiset.map (⇑x) 0) (Multiset.map (⇑x) (Multiset.replicate 2 o)) (Multiset.map (⇑x) 0) (Multiset.map (⇑x) (Multiset.replicate 2 o))) - μ * (k * Q (Multiset.map (⇑x) 0) (Multiset.map ⇑x {o}) (Multiset.map (⇑x) 0) (Multiset.map ⇑x {o})) - ∑ x_1, t o x_1 * (k * Q (Multiset.map (⇑x) 0) (Multiset.map ⇑x {x_1}) (Multiset.map (⇑x) 0) (Multiset.map ⇑x {o})))
    refine sum_congr rfl fun σ hσ => ?_
    --> σ : Equiv.Perm ι;  hσ : σ ∈ G
    --> ⊢ k * F (σ o) = U / 2 * (k * Q (Multiset.map (⇑σ) 0) (Multiset.map (⇑σ) (Multiset.replicate 2 o)) (Multiset.map (⇑σ) 0) (Multiset.map (⇑σ) (Multiset.replicate 2 o))) - μ * (k * Q (Multiset.map (⇑σ) 0) (Multiset.map ⇑σ {o}) (Multiset.map (⇑σ) 0) (Multiset.map ⇑σ {o})) - ∑ x, t o x * (k * Q (Multiset.map (⇑σ) 0) (Multiset.map ⇑σ {x}) (Multiset.map (⇑σ) 0) (Multiset.map ⇑σ {o}))
    simp only [F, Multiset.map_zero, Multiset.map_replicate, Multiset.map_singleton]
    --> ⊢ k * (U / 2 * Q 0 (Multiset.replicate 2 (σ o)) 0 (Multiset.replicate 2 (σ o)) - μ * Q 0 {σ o} 0 {σ o} - ∑ y, t (σ o) y * Q 0 {y} 0 {σ o}) = U / 2 * (k * Q 0 (Multiset.replicate 2 (σ o)) 0 (Multiset.replicate 2 (σ o))) - μ * (k * Q 0 {σ o} 0 {σ o}) - ∑ x, t o x * (k * Q 0 {σ x} 0 {σ o})
    rw [← Equiv.sum_comp σ (fun y => t (σ o) y * _)]
    --> ⊢ k * (… - ∑ i, t (σ o) (σ i) * Q 0 {σ i} 0 {σ o}) = …
    simp only [(hG σ).1 hσ _ _, mul_left_comm (t o _) k, ← mul_sum]
    --> ⊢ k * (… - ∑ x, t o x * Q 0 {σ x} 0 {σ o}) = … - k * ∑ i, t o i * Q 0 {σ i} 0 {σ o}
    ring
  --> ⊢ ∀ (o : ι) (a : Multiset ι), av Q 0 a 0 a ≤ ∑ j ∈ range (a.card + 1), ↑(a.card.stirlingSecond j) * av Q 0 (Multiset.replicate j o) 0 (Multiset.replicate j o)
  · intro o a
    --> o : ι;  a : Multiset ι
    by_cases ha : a.card = 0
    --> ha : a.card = 0
    · obtain rfl := Multiset.card_eq_zero.1 ha; /-> ha : Multiset.card 0 = 0  ⊢ av Q 0 0 0 0 ≤ ∑ j ∈ range (Multiset.card 0 + 1), ↑((Multiset.card 0).stirlingSecond j) * … -/ simp
    --> ha : ¬a.card = 0
    let F : ι → ℝ := fun x => ∑ j ∈ range (a.card + 1),
      a.card.stirlingSecond j * ip (AN (.replicate j x) ψ) (AN (.replicate j x) ψ)
    have h1 : ∑ x, (a.count x : ℝ) / a.card = 1 := by
      rw [← sum_div, div_eq_one_iff_eq (by exact_mod_cast ha)]; simpa using (msum a fun _ => 1).symm
    calc _ ≤ ∑ σ ∈ G, k * ∑ x, (a.count x : ℝ) / a.card * F (σ x) := by
          refine sum_le_sum fun σ _ => mul_le_mul_of_nonneg_left ?_ hk
          --> σ : Equiv.Perm ι;  x✝ : σ ∈ G
          --> ⊢ Q (Multiset.map (⇑σ) 0) (Multiset.map (⇑σ) a) (Multiset.map (⇑σ) 0) (Multiset.map (⇑σ) a) ≤ …
          have := box_one ψ (a.map σ) (by simpa using ha)
          --> this : (ip ((AN (Multiset.map (⇑σ) a)) ψ)) ((AN (Multiset.map (⇑σ) a)) ψ) ≤ ∑ x, ↑(Multiset.count x (Multiset.map (⇑σ) a)) / ↑(Multiset.map (⇑σ) a).card * ∑ j ∈ range ((Multiset.map (⇑σ) a).card + 1), ↑((Multiset.map (⇑σ) a).card.stirlingSecond j) * (ip ((AN (Multiset.replicate j x)) ψ)) ((AN (Multiset.replicate j x)) ψ)
          rw [← Equiv.sum_comp σ] at this
          --> this : … ≤ ∑ i, ↑(Multiset.count (σ i) (Multiset.map (⇑σ) a)) / ↑(Multiset.map (⇑σ) a).card * ∑ j ∈ …, … * (ip ((AN (Multiset.replicate j (σ i))) ψ)) ((AN (Multiset.replicate j (σ i))) ψ)
          simpa only [Q, F, Multiset.map_zero, CR_zero, Multiset.card_map,
            Multiset.count_map_eq_count' _ _ σ.injective] using this
      _ = k * ∑ σ ∈ G, F (σ o) := by
          rw [← mul_sum, sum_comm]
          --> ⊢ k * ∑ y, ∑ x ∈ G, ↑(Multiset.count y a) / ↑a.card * F (x y) = k * ∑ σ ∈ G, F (σ o)
          simp only [← mul_sum]
          --> ⊢ k * ∑ x, ↑(Multiset.count x a) / ↑a.card * ∑ i ∈ G, F (i x) = k * ∑ σ ∈ G, F (σ o)
          rw [sum_congr rfl fun x _ => by rw [hpt o x F], ← sum_mul, h1, one_mul]
      _ = _ := by
          simp only [F, av, Q, mul_sum, Multiset.map_zero, CR_zero, Multiset.map_replicate]
          --> ⊢ ∑ x ∈ G, ∑ i ∈ range (a.card + 1), k * (↑(a.card.stirlingSecond i) * (ip ((AN (Multiset.replicate i (x o))) ψ)) ((AN (Multiset.replicate i (x o))) ψ)) = ∑ x ∈ range (a.card + 1), ∑ i ∈ G, ↑(a.card.stirlingSecond x) * (k * (ip ((AN (Multiset.replicate x (i o))) ψ)) ((AN (Multiset.replicate x (i o))) ψ))
          rw [sum_comm]; /-> ⊢ ∑ y ∈ range (a.card + 1), ∑ x ∈ G, k * (↑(a.card.stirlingSecond y) * (ip ((AN (Multiset.replicate y (x o))) ψ)) ((AN (Multiset.replicate y (x o))) ψ)) = … -/ exact sum_congr rfl fun _ _ => sum_congr rfl fun _ _ => by ring
  --> ⊢ ∀ (o : ι) (a : Multiset ι) (K : ℕ) (c : ℕ → ℝ), (∀ (n : ℕ), ∏ x, ↑(n.descFactorial (Multiset.count x a)) = ∑ j ∈ range K, c j * ↑(n.descFactorial j)) → av Q 0 a 0 a ≤ ∑ j ∈ range K, c j * av Q 0 (Multiset.replicate j o) 0 (Multiset.replicate j o)
  · intro o a K c hc
    --> o : ι;  a : Multiset ι;  K : ℕ;  c : ℕ → ℝ
    --> hc : ∀ (n : ℕ), ∏ x, ↑(n.descFactorial (Multiset.count x a)) = ∑ j ∈ range K, c j * ↑(n.descFactorial j)
    have h : ∀ b, Q 0 b 0 b = ∑ n ∈ ψ.support, ψ n * CR b (AN b ψ) n := by
      intro b; simp only [Q, CR_zero]; /-> b : Multiset ι  ⊢ (ip ((AN b) ψ)) ((AN b) ψ) = ∑ n ∈ ψ.support, ψ n * ((CR b) ((AN b) ψ)) n -/ rw [← ip_CR, ip_comm, ip_apply]
    refine le_trans (le_of_eq ?_) ((comonotone (G ×ˢ ψ.support) (fun w => k * ψ w.2 ^ 2)
      (fun _ => by positivity) (fun w x => w.2 (w.1 x)) o (fun x f => ?_)
      (fun x n => n.descFactorial (a.count x)) fun x _ _ h => Nat.descFactorial_le _ h).trans_eq ?_)
    --> ⊢ av Q 0 a 0 a = ∑ w ∈ G ×ˢ ψ.support, k * ψ w.2 ^ 2 * ∏ x, ↑((w.2 (w.1 x)).descFactorial (Multiset.count x a))
    · simp only [av, Multiset.map_zero, h, diag_eq, sum_product, mul_sum]
      --> ⊢ ∑ x ∈ G, ∑ i ∈ ψ.support, k * (ψ i * ((∏ x_1, ↑((i x_1).descFactorial (Multiset.count x_1 (Multiset.map (⇑x) a)))) * ψ i)) = ∑ x ∈ G, ∑ x_1 ∈ ψ.support, k * ψ x_1 ^ 2 * ∏ x_2, ↑((x_1 (x x_2)).descFactorial (Multiset.count x_2 a))
      refine sum_congr rfl fun σ _ => sum_congr rfl fun n _ => ?_
      --> σ : Equiv.Perm ι;  x✝¹ : σ ∈ G;  n : ι → ℕ;  x✝ : n ∈ ψ.support
      --> ⊢ k * (ψ n * ((∏ x, ↑((n x).descFactorial (Multiset.count x (Multiset.map (⇑σ) a)))) * ψ n)) = k * ψ n ^ 2 * ∏ x, ↑((n (σ x)).descFactorial (Multiset.count x a))
      rw [← Equiv.prod_comp σ]
      --> ⊢ k * (ψ n * ((∏ i, ↑((n (σ i)).descFactorial (Multiset.count (σ i) (Multiset.map (⇑σ) a)))) * ψ n)) = …
      simp only [Multiset.count_map_eq_count' _ _ σ.injective]; /-> ⊢ k * (ψ n * ((∏ x, …) * ψ n)) = k * ψ n ^ 2 * ∏ x, ↑((n (σ x)).descFactorial (Multiset.count x a)) -/ ring
    --> x : ι;  f : ℕ → ℝ
    --> ⊢ ∑ w ∈ G ×ˢ ψ.support, k * ψ w.2 ^ 2 * f (w.2 (w.1 x)) = ∑ w ∈ G ×ˢ ψ.support, k * ψ w.2 ^ 2 * f (w.2 (w.1 o))
    · simp only [sum_product]
      --> ⊢ ∑ x_1 ∈ G, ∑ x_2 ∈ ψ.support, k * ψ x_2 ^ 2 * f (x_2 (x_1 x)) = ∑ x ∈ G, ∑ x_1 ∈ ψ.support, k * ψ x_1 ^ 2 * f (x_1 (x o))
      exact hpt o x fun y => ∑ n ∈ ψ.support, k * ψ n ^ 2 * f (n y)
    --> ⊢ ∑ w ∈ G ×ˢ ψ.support, k * ψ w.2 ^ 2 * ∏ x, ↑((w.2 (w.1 o)).descFactorial (Multiset.count x a)) = …
    · simp only [av, Multiset.map_zero, Multiset.map_replicate, h, diag_rep, hc, mul_sum]
      --> ⊢ ∑ x ∈ G ×ˢ ψ.support, ∑ i ∈ range K, k * ψ x.2 ^ 2 * (c i * ↑((x.2 (x.1 o)).descFactorial i)) = ∑ x ∈ range K, ∑ x_1 ∈ G, ∑ i ∈ ψ.support, c x * (k * (ψ i * (↑((i (x_1 o)).descFactorial x) * ψ i)))
      rw [sum_comm]; refine sum_congr rfl fun j _ => ?_
      --> j : ℕ;  x✝ : j ∈ range K
      --> ⊢ ∑ x ∈ G ×ˢ ψ.support, k * ψ x.2 ^ 2 * (c j * ↑((x.2 (x.1 o)).descFactorial j)) = ∑ x ∈ G, ∑ i ∈ ψ.support, c j * (k * (ψ i * (↑((i (x o)).descFactorial j) * ψ i)))
      rw [sum_product]; /-> ⊢ ∑ x ∈ G, ∑ y ∈ ψ.support, k * ψ (x, y).2 ^ 2 * (c j * ↑(((x, y).2 ((x, y).1 o)).descFactorial j)) = … -/ exact sum_congr rfl fun σ _ => sum_congr rfl fun n _ => by ring

variable {U μ} {Q : Form ι} {e : ℝ}

lemma Mom.base (h : Mom t U μ Q e) (b c d : Multiset ι) : Q 0 b c d = Q 0 (b + c) 0 d := by
  induction c using Multiset.induction generalizing b with
  --> ⊢ Q 0 b 0 d = Q 0 (b + 0) 0 d
  | empty => simp
  --> x : ι;  ih : ∀ (b : Multiset ι), Q 0 b c d = Q 0 (b + c) 0 d
  --> ⊢ Q 0 b (x ::ₘ c) d = Q 0 (b + x ::ₘ c) 0 d
  | cons x c ih => rw [h.gram.symm, h.move, h.gram.symm, ih]; /-> ⊢ Q 0 (x ::ₘ b + c) 0 d + ↑(Multiset.count x 0) * Q c d (Multiset.erase 0 x) b = Q 0 (b + x ::ₘ c) 0 d -/ simp

lemma Mom.abs_le (h : Mom t U μ Q e) (o : ι) {a b : Multiset ι} {k : ℕ} (ha : a.card = k) (hb : b.card = k) :
    |Q 0 a 0 b| ≤ ∑ j ∈ range (k + 1), k.stirlingSecond j * Q 0 (.replicate j o) 0 (.replicate j o) := by
  have h1 := h.box o a
  --> h1 : Q 0 a 0 a ≤ ∑ j ∈ range (a.card + 1), ↑(a.card.stirlingSecond j) * Q 0 (Multiset.replicate j o) 0 (Multiset.replicate j o)
  have h2 := h.box o b
  --> h2 : Q 0 b 0 b ≤ ∑ j ∈ range (b.card + 1), ↑(b.card.stirlingSecond j) * Q 0 (Multiset.replicate j o) 0 (Multiset.replicate j o)
  rw [ha] at h1; rw [hb] at h2
  --> h1 : Q 0 a 0 a ≤ ∑ j ∈ range (k + 1), ↑(k.stirlingSecond j) * …
  --> h2 : Q 0 b 0 b ≤ ∑ j ∈ range (k + 1), ↑(k.stirlingSecond j) * …
  have h3 := h.gram.pos (Fin 2) ![1, 1] (fun _ => 0) ![a, b]
  --> h3 : 0 ≤ ∑ i, ∑ j, ![1, 1] i * Q 0 (![a, b] i) 0 (![a, b] j) * ![1, 1] j
  have h4 := h.gram.pos (Fin 2) ![1, -1] (fun _ => 0) ![a, b]
  --> h4 : 0 ≤ ∑ i, ∑ j, ![1, -1] i * Q 0 (![a, b] i) 0 (![a, b] j) * ![1, -1] j
  simp [Fin.sum_univ_two, h.gram.symm 0 b 0 a] at h3 h4
  --> h3 : 0 ≤ Q 0 a 0 a + Q 0 a 0 b + (Q 0 a 0 b + Q 0 b 0 b)
  --> h4 : 0 ≤ Q 0 a 0 a + -Q 0 a 0 b + (-Q 0 a 0 b + Q 0 b 0 b)
  rw [_root_.abs_le]; /-> ⊢ -… ≤ Q 0 a 0 b ∧ Q 0 a 0 b ≤ ∑ j ∈ range (k + 1), ↑(k.stirlingSecond j) * Q 0 (Multiset.replicate j o) 0 (Multiset.replicate j o) -/ constructor <;> linarith

open scoped MatrixOrder in
lemma Pos.pair {F : Form ι} (h : Pos F) {N : ℕ} {Z : ℕ → ℕ → ℝ}
    (hZ : ∀ x : ℕ → ℝ, 0 ≤ ∑ i ∈ range N, ∑ j ∈ range N, x i * Z i j * x j)
    {κ : Type} [Fintype κ] (p : κ → ℕ) (hp : ∀ i, p i < N) (a b : κ → Multiset ι) (u : κ → ℝ) :
    0 ≤ ∑ i, ∑ j, u i * u j * Z (p i) (p j) * F (a i) (b i) (a j) (b j) := by
  classical
  have hM : (Matrix.of fun i j => F (a i) (b i) (a j) (b j)).PosSemidef := by
    refine Matrix.PosSemidef.of_dotProduct_mulVec_nonneg ?_ fun c => ?_
    --> ⊢ (Matrix.of fun i j => F (a i) (b i) (a j) (b j)).IsHermitian
    · ext i j; /-> i j : κ  ⊢ ….conjTranspose i j = Matrix.of (fun i j => F (a i) (b i) (a j) (b j)) i j -/ simp [h.symm (a i) (b i)]
    --> c : κ → ℝ  ⊢ 0 ≤ star c ⬝ᵥ (Matrix.of fun i j => F (a i) (b i) (a j) (b j)).mulVec c
    · simpa [dotProduct, Matrix.mulVec, mul_sum, mul_assoc] using h.pos κ c a b
  obtain ⟨B, hB⟩ := CStarAlgebra.nonneg_iff_eq_star_mul_self.1 hM.nonneg
  --> B : Matrix κ κ ℝ;  hB : (Matrix.of fun i j => F (a i) (b i) (a j) (b j)) = star B * B
  have hF : ∀ i j, F (a i) (b i) (a j) (b j) = ∑ l, B l i * B l j := fun i j => by
    --> i j : κ  ⊢ F (a i) (b i) (a j) (b j) = ∑ l, B l i * B l j
    simpa [Matrix.mul_apply] using congrFun (congrFun hB i) j
  have key : ∀ (v : κ → ℝ) (g : ℕ → ℝ),
      ∑ n ∈ range N, (∑ i, if p i = n then v i else 0) * g n = ∑ i, v i * g (p i) := by
    intro v g; simp only [sum_mul]; rw [sum_comm]; /-> v : κ → ℝ;  g : ℕ → ℝ  ⊢ ∑ y, ∑ x ∈ range N, (if p y = x then v y else 0) * g x = ∑ i, v i * g (p i) -/ simp [hp]
  refine (sum_nonneg (s := univ) fun l _ => hZ fun n => ∑ i, if p i = n then u i * B l i else 0).trans_eq ?_
  --> ⊢ (∑ i, ∑ i_1 ∈ range N, ∑ j ∈ range N, (∑ i_2, if p i_2 = i_1 then u i_2 * B i i_2 else 0) * Z i_1 j * ∑ i_2, if p i_2 = j then u i_2 * B i i_2 else 0) = …
  conv_lhs => simp only [mul_assoc, ← mul_sum, mul_comm (Z _ _), key]
  --> ⊢ ∑ x, ∑ x_1, u x_1 * (B x x_1 * ∑ x_2, u x_2 * (B x x_2 * Z (p x_1) (p x_2))) = …
  simp only [hF, mul_sum, sum_mul]
  --> ⊢ ∑ x, ∑ x_1, ∑ i, u x_1 * (B x x_1 * (u i * (B x i * Z (p x_1) (p i)))) = ∑ x, ∑ x_1, ∑ i, u x * u x_1 * Z (p x) (p x_1) * (B i x * B i x_1)
  rw [sum_comm]; refine sum_congr rfl fun i _ => ?_
  --> i : κ;  x✝ : i ∈ univ
  --> ⊢ ∑ x, ∑ i_1, u i * (B x i * (u i_1 * (B x i_1 * Z (p i) (p i_1)))) = ∑ x, ∑ i_1, u i * u x * Z (p i) (p x) * (B i_1 i * B i_1 x)
  rw [sum_comm]; /-> ⊢ ∑ y, ∑ x, u i * (B x i * (u y * (B x y * Z (p i) (p y)))) = … -/ exact sum_congr rfl fun _ _ => sum_congr rfl fun _ _ => by ring

end Fock
end
end BH

/-! ## The lattice, and the meaning of the numerical facts -/
namespace BH
open Finset Numerics
set_option maxHeartbeats 1000000
attribute [local irreducible] nS origin stride coord rot minus step drop put wordA wordB nP pairAt pF pR pJ pC pK nT nW anchor
  momentAt pairIn maskAt start span position degree site symmetryAt symmetry pileW hopW slot weight entries entryAt sizeZ boxAt
noncomputable section

abbrev St (L : ℕ) := Fin dim → ZMod L

variable {L : ℕ} [NeZero L]

def ev (k : Fin dim) : St L := Pi.single k 1

def hopT (x y : St L) : ℝ := ∑ k, ((if y = x + ev k then 1 else 0) + (if x = y + ev k then 1 else 0))

lemma hop_sum (F : St L → ℝ) (x : St L) :
    ∑ y, hopT x y * F y = ∑ k, (F (x + ev k) + F (x - ev k)) := by
  simp only [hopT, sum_mul]
  --> ⊢ ∑ y, ∑ i, ((if y = x + ev i then 1 else 0) + if x = y + ev i then 1 else 0) * F y = ∑ k, (F (x + ev k) + F (x - ev k))
  rw [sum_comm]; refine sum_congr rfl fun k _ => ?_
  --> k : Fin dim;  x✝ : k ∈ univ
  --> ⊢ ∑ x_1, ((if x_1 = x + ev k then 1 else 0) + if x = x_1 + ev k then 1 else 0) * F x_1 = F (x + ev k) + F (x - ev k)
  simp [add_mul, sum_add_distrib, ← sub_eq_iff_eq_add (a := x)]

lemma hopping : Hopping (hopT (L := L)) (∑ _k : Fin dim, (1 + 1)) :=
  ⟨fun x y => sum_congr rfl fun _ _ => add_comm _ _, fun x y => by unfold hopT; /-> ⊢ 0 ≤ ∑ k, ((if y = x + ev k then 1 else 0) + if x = y + ev k then 1 else 0) -/ positivity,
    fun x => by simpa only [mul_one] using hop_sum (fun _ => 1) x⟩

lemma sym_add (v : St L) : Sym hopT (Equiv.addLeft v) := by
  intro x y; /-> x y : St L  ⊢ hopT ((Equiv.addLeft v) x) ((Equiv.addLeft v) y) = hopT x y -/ simp [hopT, add_assoc]

lemma sym_turn (p : Fin dim → Fin dim) (hp : p.Injective) (c : Fin dim → Prop) [DecidablePred c] :
    ∃ σ : Equiv.Perm (St L), Sym hopT σ ∧ ∀ x k, σ x k = if c k then x (p k) else -x (p k) := by
  let A : St L → St L := fun x k => if c k then x (p k) else -x (p k)
  have hb := Finite.injective_iff_bijective.1 hp
  --> hb : Function.Bijective p
  have hi : A.Injective := by
    intro x y h; funext k
    --> x y : St L;  h : A x = A y;  k : Fin dim  ⊢ x k = y k
    obtain ⟨k, rfl⟩ := hb.2 k
    --> ⊢ x (p k) = y (p k)
    have := congrFun h k
    --> this : A x k = A y k
    by_cases hc : c k <;> simpa [A, hc] using this
  have he : ∀ x k, A (x + ev (p k)) = if c k then A x + ev k else A x - ev k := by
    intro x k; funext l
    --> x : St L;  k l : Fin dim  ⊢ A (x + ev (p k)) l = (if c k then A x + ev k else A x - ev k) l
    by_cases e : l = k
    --> e : l = k
    · subst e; by_cases hc : c l <;> simp [A, hc, ev]; /-> hc : ¬c l  ⊢ -1 + -x (p l) = -x (p l) - 1 -/ ring
    --> e : ¬l = k
    · by_cases hc : c k <;> simp [A, hc, ev, e, hp.ne e]
  refine ⟨Equiv.ofBijective A (Finite.injective_iff_bijective.1 hi), fun x y => ?_, fun _ _ => rfl⟩
  --> x y : St L  ⊢ hopT ((Equiv.ofBijective A ⋯) x) ((Equiv.ofBijective A ⋯) y) = hopT x y
  refine Fintype.sum_bijective p hb _ _ fun k => ?_
  --> k : Fin dim
  --> ⊢ ((if (Equiv.ofBijective A ⋯) y = (Equiv.ofBijective A ⋯) x + ev k then 1 else 0) + if (Equiv.ofBijective A ⋯) x = (Equiv.ofBijective A ⋯) y + ev k then 1 else 0) = (if y = x + ev (p k) then 1 else 0) + if x = y + ev (p k) then 1 else 0
  simp only [Equiv.ofBijective_apply, ← hi.eq_iff (b := _ + ev (p k)), he]
  --> ⊢ ((if A y = A x + ev k then 1 else 0) + if A x = A y + ev k then 1 else 0) = (if A y = if c k then A x + ev k else A x - ev k then 1 else 0) + if A x = if c k then A y + ev k else A y - ev k then 1 else 0
  by_cases hc : c k
  --> hc : c k
  · simp only [hc, if_true]
  --> hc : ¬c k
  · simp only [hc, if_false, eq_sub_iff_add_eq, eq_comm (a := _ + ev k)]; /-> ⊢ … = (if A x = A y + ev k then 1 else 0) + if A y = A x + ev k then 1 else 0 -/ exact add_comm _ _

def pt (s : ℕ) : St L := fun k => (coord s k : ZMod L) - (R : ZMod L)

def lst (n : ℕ) (f : ℕ → ℕ) : Multiset ℕ := (Multiset.range n).map f
@[simp] lemma lst_zero (f : ℕ → ℕ) : lst 0 f = 0 := rfl
lemma lst_succ (n : ℕ) (f : ℕ → ℕ) : lst (n + 1) f = f n ::ₘ lst n f := by simp [lst]
@[simp] lemma card_lst (n : ℕ) (f : ℕ → ℕ) : (lst n f).card = n := by simp [lst]
lemma mem_lst {n s : ℕ} {f : ℕ → ℕ} : s ∈ lst n f ↔ ∃ p < n, f p = s := by simp [lst]

def ms (a : ℕ) : Multiset ℕ := lst (size a) (el a)
def MS (a : ℕ) : Multiset (St L) := (ms a).map pt
def MW (w s : ℕ) : Multiset (St L) := (lst (degree w) (site w s)).map pt

lemma lst_eq {n : ℕ} {f : ℕ → ℕ} {B : Multiset ℕ} (hc : n = B.card)
    (h : ∀ p < n, (lst n f).count (f p) = B.count (f p)) : lst n f = B := by
  refine Multiset.eq_of_le_of_card_le (Multiset.le_iff_count.2 fun s => ?_) (by simp [hc])
  --> s : ℕ  ⊢ Multiset.count s (lst n f) ≤ Multiset.count s B
  by_cases hs : s ∈ lst n f
  --> hs : s ∈ lst n f
  · obtain ⟨p, hp, rfl⟩ := mem_lst.1 hs; /-> p : ℕ;  hp : p < n;  hs : f p ∈ lst n f  ⊢ Multiset.count (f p) (lst n f) ≤ Multiset.count (f p) B -/ exact (h p hp).le
  --> hs : s ∉ lst n f
  · simp [hs]

lemma cntTo_eq (n a s : ℕ) : cntTo n a s = (lst n (el a)).count s := by
  induction n with
  --> ⊢ cntTo 0 a s = Multiset.count s (lst 0 (el a))
  | zero => rw [cntTo]; /-> ⊢ (if 0 = 0 then 0 else cntTo (0 - 1) a s + if s = el a (0 - 1) then 1 else 0) = Multiset.count s (lst 0 (el a)) -/ simp
  --> ih : cntTo n a s = Multiset.count s (lst n (el a))
  --> ⊢ cntTo (n + 1) a s = Multiset.count s (lst (n + 1) (el a))
  | succ n ih => rw [cntTo]; /-> ⊢ (if n + 1 = 0 then 0 else cntTo (n + 1 - 1) a s + if s = el a (n + 1 - 1) then 1 else 0) = … -/ simp [lst_succ, ih, Multiset.count_cons]

lemma cnt_eq (a s : ℕ) : cnt a s = (ms a).count s := cntTo_eq _ _ _

lemma hits_eq (g t a s : ℕ) : hits (size a) g t a s = ((ms a).map (act g t)).count s := by
  unfold ms
  --> ⊢ hits (size a) g t a s = Multiset.count s (Multiset.map (act g t) (lst (size a) (el a)))
  induction size a with
  --> ⊢ hits 0 g t a s = Multiset.count s (Multiset.map (act g t) (lst 0 (el a)))
  | zero => rw [hits]; /-> ⊢ (if 0 = 0 then 0 else hits (0 - 1) g t a s + if s = act g t (el a (0 - 1)) then 1 else 0) = … -/ simp
  --> n : ℕ;  ih : hits n g t a s = Multiset.count s (Multiset.map (act g t) (lst n (el a)))
  --> ⊢ hits (n + 1) g t a s = Multiset.count s (Multiset.map (act g t) (lst (n + 1) (el a)))
  | succ n ih => rw [hits]; /-> ⊢ (if n + 1 = 0 then 0 else hits (n + 1 - 1) g t a s + if s = act g t (el a (n + 1 - 1)) then 1 else 0) = … -/ simp [lst_succ, ih, Multiset.count_cons]

lemma siteCnt_eq (n w z s : ℕ) : siteCnt n w z s = (lst n (site w z)).count s := by
  induction n with
  --> ⊢ siteCnt 0 w z s = Multiset.count s (lst 0 (site w z))
  | zero => rw [siteCnt]; /-> ⊢ (if 0 = 0 then 0 else siteCnt (0 - 1) w z s + if s = site w z (0 - 1) then 1 else 0) = Multiset.count s (lst 0 (site w z)) -/ simp
  --> ih : siteCnt n w z s = Multiset.count s (lst n (site w z))
  --> ⊢ siteCnt (n + 1) w z s = Multiset.count s (lst (n + 1) (site w z))
  | succ n ih => rw [siteCnt]; /-> ⊢ (if n + 1 = 0 then 0 else siteCnt (n + 1 - 1) w z s + if s = site w z (n + 1 - 1) then 1 else 0) = … -/ simp [lst_succ, ih, Multiset.count_cons]

lemma bad_zero {p : Prop} [Decidable p] {q : ℕ → Prop} [DecidablePred q] {n : ℕ}
    (h : (if p then 0 else 1) + ∑ i ∈ range n, (if q i then 0 else 1) = (0 : ℕ)) : p ∧ ∀ i < n, q i := by
  rw [Nat.add_eq_zero_iff, sum_eq_zero_iff] at h
  --> h : (if p then 0 else 1) = 0 ∧ ∀ i ∈ range n, (if q i then 0 else 1) = 0
  simpa using h

lemma of_badCons {a s b : ℕ} (h : badCons a s b = 0) :
    a < nM ∧ b < nM ∧ s < nS ∧ ms a = s ::ₘ ms b := by
  obtain ⟨⟨h1, h2, h3, h4⟩, h5⟩ := bad_zero h
  --> h5 : ∀ i < size a, cnt a (el a i) = cnt b (el a i) + if el a i = s then 1 else 0;  h1 : a < nM
  --> h2 : b < nM;  h3 : s < nS;  h4 : size a = size b + 1
  refine ⟨h1, h2, h3, lst_eq (by simp [ms, h4]) fun p hp => ?_⟩
  --> p : ℕ;  hp : p < size a
  --> ⊢ Multiset.count (el a p) (lst (size a) (el a)) = Multiset.count (el a p) (s ::ₘ ms b)
  simpa only [cnt_eq, Multiset.count_cons, ms] using h5 p hp

lemma MS_cons {a s b : ℕ} (h : badCons a s b = 0) : MS (L := L) a = pt s ::ₘ MS b := by
  simp [MS, (of_badCons h).2.2.2]

lemma sum_divmod (n E : ℕ) (F : ℕ → ℕ → ℝ) :
    ∑ j ∈ range (n * E), F (j / E) (j % E) = ∑ p ∈ range n, ∑ e ∈ range E, F p e := by
  induction n with
  | zero => simp
  | succ n ih =>
    rw [Nat.succ_mul, sum_range_add, ih, sum_range_succ]
    congr 1; refine sum_congr rfl fun e he => ?_
    have he := mem_range.1 he
    rw [add_comm, Nat.add_mul_div_right _ _ (by omega), Nat.add_mul_mod_self_right,
      Nat.div_eq_of_lt he, Nat.mod_eq_of_lt he, zero_add]

lemma sum_fold (n : ℕ) (S : ℕ → ℕ → ℝ) (h : ∀ r c, S r c = S c r) :
    ∑ r ∈ range n, ∑ c ∈ range (r + 1), (if c = r then 1 else 2) * S r c =
      ∑ r ∈ range n, ∑ c ∈ range n, S r c := by
  induction n with
  --> ⊢ ∑ r ∈ range 0, ∑ c ∈ range (r + 1), (if c = r then 1 else 2) * S r c = ∑ r ∈ range 0, ∑ c ∈ range 0, S r c
  | zero => simp
  | succ n ih =>
    --> ih : ∑ r ∈ range n, ∑ c ∈ range (r + 1), (if c = r then 1 else 2) * S r c = ∑ r ∈ range n, ∑ c ∈ range n, S r c
    --> ⊢ ∑ r ∈ range (n + 1), … = ∑ r ∈ range (n + 1), ∑ c ∈ range (n + 1), S r c
    rw [sum_range_succ, ih, sum_range_succ,
      sum_congr rfl fun c hc => show (if c = n then 1 else 2) * S n c = 2 * S n c by
        rw [if_neg (mem_range.1 hc).ne]]
    --> ⊢ ∑ r ∈ range n, ∑ c ∈ range n, S r c + (∑ c ∈ range n, 2 * S n c + (if n = n then 1 else 2) * S n n) = …
    simp only [sum_range_succ, sum_add_distrib, ← mul_sum, if_true]
    --> ⊢ ∑ r ∈ range n, ∑ c ∈ range n, S r c + (2 * ∑ i ∈ range n, S n i + 1 * S n n) = ∑ r ∈ range n, ∑ c ∈ range n, S r c + ∑ i ∈ range n, S n i + (∑ x ∈ range n, S x n + S n n)
    rw [sum_congr rfl fun c _ => h c n]; /-> ⊢ … = … + ((range n).sum (S n) + S n n) -/ ring

set_option hygiene false in
macro "facts" : tactic => `(tactic|
  obtain ⟨fCoord, fCode, fAxis, fRot, fMinus, fStep, fEmpty, fDrop, fMult, fTurn, fHam, fPairAt, fPair,
    fTerm, fCount, fMoment, fSpan, fTop, fPile, fHop, fBox, fSlot, fPsd, fCap, -⟩ := id hF)

variable (hF : Facts) (hL : 2 * R < L)
include hF

lemma MS_zero : MS (L := L) 0 = 0 := by facts; simp [MS, ms, fEmpty]

lemma drop_ok {a s : ℕ} (ha : a < nM) (hs : s ∈ ms a) : badCons a s (drop a s) = 0 := by
  facts
  --> fCoord : ∀ s < nS, ∀ k < dim, coord s k ≤ 2 * R
  --> fCode : ∀ s < nS, ∑ k ∈ range dim, coord s k * stride k = s
  --> fAxis : ∀ g < nG, ∀ k < dim, axis g k < dim ∧ unaxis g (axis g k) = k
  --> fRot : ∀ g < nG, ∀ s < nS, ∀ k < dim, rot g s < nS ∧ coord (rot g s) k = if Numerics.flip g k = 0 then coord s (axis g k) else 2 * R - coord s (axis g k)
  --> fMinus : ∀ s < nS, ∀ t < nS, ∀ k < dim, nS ≤ minus s t ∨ coord (minus s t) k + coord t k = coord s k + R
  --> fStep : ∀ s < nS, ∀ e < dim + dim, ∀ k < dim, nS ≤ step s e ∨ (coord (step s e) k + if e = dim + k then 1 else 0) = coord s k + if e = k then 1 else 0
  --> fEmpty : size 0 = 0;  fDrop : ∀ a < nM, ∀ p < size a, badCons a (el a p) (drop a (el a p)) = 0
  --> fMult : ∀ f < nF, ∀ g < order f, mult g 0 = g ∧ ∀ k < order f, mult g k < order f ∧ ∀ l < k, mult g k ≠ mult g l
  --> fTurn : ∀ f < nF, f = 0 ∨ ∀ r < rows f, ∀ g < order f, ∀ k < order f, badTurn g (wordA f r k) (wordA f r (mult g k)) = 0 ∧ badTurn g (wordB f r k) (wordB f r (mult g k)) = 0
  --> fHam : ∀ f < nF, ∀ r < rows f, kind f = 0 ∨ badHam (wordA f r 0) (wordB f r 0) = 0 ∧ badHam (wordB f r 0) (wordA f r 0) = 0
  --> fPairAt : ∀ f < nF, ∀ r < rows f, ∀ c < cols f r, ∀ k < order f, ∀ j < parts f (wordA f r 0) (wordB f r 0), pairAt f r j c k < nP ∧ pF (pairAt f r j c k) = f ∧ pR (pairAt f r j c k) = r ∧ pJ (pairAt f r j c k) = j ∧ pC (pairAt f r j c k) = c ∧ pK (pairAt f r j c k) = k
  --> fPair : ∀ i < nP, pF i < nF ∧ pR i < rows (pF i) ∧ pC i < cols (pF i) (pR i) ∧ pK i < order (pF i) ∧ pJ i < parts (pF i) (wordA (pF i) (pR i) 0) (wordB (pF i) (pR i) 0) ∧ pairAt (pF i) (pR i) (pJ i) (pC i) (pK i) = i ∧ four i 0 < nM ∧ four i 2 < nM
  --> fTerm : ∀ i < nP, ∀ t < 2 ^ size (four i 0), times i t = 0 ∨ badTerm i t (position i t) = 0
  --> fCount : (∑ i ∈ range nP, ∑ t ∈ range (2 ^ size (four i 0)), if times i t ≠ 0 then 1 else 0) = nT
  --> fMoment : ∀ q < nT, momentAt q < nW ∧ start (momentAt q) ≤ q ∧ q < start (momentAt q) + span (momentAt q)
  --> fSpan : ∀ w < nW, start w + span w ≤ nT ∧ degree w < top;  fTop : 2 < top ∧ pile 0 = 0 ∧ kind 0 = 1
  --> fPile : ∀ k < top, badCons (pile (k + 1)) origin (pile k) = 0 ∧ badMatch (symmetry (pile k) (pile k)) (pile k) 0 (pile k) 0 (pileW k) = 0
  --> fHop : ∀ e < dim + dim, badCons (put 0 (step origin e)) (step origin e) 0 = 0 ∧ badMatch (symmetry (put 0 (step origin e)) (pile 1)) (put 0 (step origin e)) 0 (pile 1) 0 (hopW e) = 0
  --> fBox : ∀ w < nW, boxAt w = 0 ∨ 0 ≤ boxWeight (boxAt w) ∧ boxSet (boxAt w) < nM ∧ size (boxSet (boxAt w)) < top ∧ badMatch (symmetry (boxSet (boxAt w)) (boxSet (boxAt w))) (boxSet (boxAt w)) 0 (boxSet (boxAt w)) 0 w = 0
  --> fSlot : ∀ f < nF, ∀ b < blocks f, ∀ r < rows f, ∀ g < order f, slot f b r g < sizeZ f b
  --> fPsd : ∀ f < nF, ∀ b < blocks f, psd (sizeZ f b) fun i j => Z f b i j
  --> fCap : ∀ k < top, leftover k ≤ cap k
  obtain ⟨p, hp, rfl⟩ := mem_lst.1 hs
  --> p : ℕ;  hp : p < size a;  hs : el a p ∈ ms a  ⊢ badCons a (el a p) (drop a (el a p)) = 0
  exact fDrop a ha p hp

lemma act_sym (g t : ℕ) : ∃ σ : Equiv.Perm (St L), Sym hopT σ ∧ ∀ (n : ℕ) (f : ℕ → ℕ) (A : Multiset ℕ),
    (∀ p < n, f p < nS) → lst n f = A.map (act g t) → (lst n f).map pt = (A.map pt).map σ := by
  suffices ∃ σ : Equiv.Perm (St L), Sym hopT σ ∧ ∀ s, act g t s < nS → pt (act g t s) = σ (pt s) by
    --> this : ∃ σ, Sym hopT σ ∧ ∀ (s : ℕ), act g t s < nS → pt (act g t s) = σ (pt s)
    obtain ⟨σ, h1, h2⟩ := this
    --> σ : Equiv.Perm (St L);  h1 : Sym hopT σ;  h2 : ∀ (s : ℕ), act g t s < nS → pt (act g t s) = σ (pt s)
    refine ⟨σ, h1, fun n f A hf e => ?_⟩
    --> n : ℕ;  f : ℕ → ℕ;  A : Multiset ℕ;  hf : ∀ p < n, f p < nS;  e : lst n f = Multiset.map (act g t) A
    rw [e, Multiset.map_map, Multiset.map_map]
    --> ⊢ Multiset.map (pt ∘ act g t) A = Multiset.map (⇑σ ∘ pt) A
    refine Multiset.map_congr rfl fun s hs => h2 s ?_
    --> s : ℕ;  hs : s ∈ A  ⊢ act g t s < nS
    obtain ⟨p, hp, e'⟩ := mem_lst.1 (e ▸ Multiset.mem_map_of_mem (act g t) hs)
    --> p : ℕ;  hp : p < n;  e' : f p = act g t s
    exact e' ▸ hf p hp
  by_cases h : g < nG ∧ t < nS
  swap
  --> h : ¬(g < nG ∧ t < nS)
  · exact ⟨1, fun _ _ => rfl, fun s hs => by rw [act, if_neg fun h' => h ⟨h'.1, h'.2.1⟩] at hs; /-> s : ℕ;  hs : nS < nS  ⊢ pt (act g t s) = 1 (pt s) -/ exact (lt_irrefl _ hs).elim⟩
  --> h : g < nG ∧ t < nS
  facts
  --> fCoord : ∀ s < nS, ∀ k < dim, coord s k ≤ 2 * R
  --> fCode : ∀ s < nS, ∑ k ∈ range dim, coord s k * stride k = s
  --> fAxis : ∀ g < nG, ∀ k < dim, axis g k < dim ∧ unaxis g (axis g k) = k
  --> fRot : ∀ g < nG, ∀ s < nS, ∀ k < dim, rot g s < nS ∧ coord (rot g s) k = if Numerics.flip g k = 0 then coord s (axis g k) else 2 * R - coord s (axis g k)
  --> fMinus : ∀ s < nS, ∀ t < nS, ∀ k < dim, nS ≤ minus s t ∨ coord (minus s t) k + coord t k = coord s k + R
  --> fStep : ∀ s < nS, ∀ e < dim + dim, ∀ k < dim, nS ≤ step s e ∨ (coord (step s e) k + if e = dim + k then 1 else 0) = coord s k + if e = k then 1 else 0
  --> fEmpty : size 0 = 0;  fDrop : ∀ a < nM, ∀ p < size a, badCons a (el a p) (drop a (el a p)) = 0
  --> fMult : ∀ f < nF, ∀ g < order f, mult g 0 = g ∧ ∀ k < order f, mult g k < order f ∧ ∀ l < k, mult g k ≠ mult g l
  --> fTurn : ∀ f < nF, f = 0 ∨ ∀ r < rows f, ∀ g < order f, ∀ k < order f, badTurn g (wordA f r k) (wordA f r (mult g k)) = 0 ∧ badTurn g (wordB f r k) (wordB f r (mult g k)) = 0
  --> fHam : ∀ f < nF, ∀ r < rows f, kind f = 0 ∨ badHam (wordA f r 0) (wordB f r 0) = 0 ∧ badHam (wordB f r 0) (wordA f r 0) = 0
  --> fPairAt : ∀ f < nF, ∀ r < rows f, ∀ c < cols f r, ∀ k < order f, ∀ j < parts f (wordA f r 0) (wordB f r 0), pairAt f r j c k < nP ∧ pF (pairAt f r j c k) = f ∧ pR (pairAt f r j c k) = r ∧ pJ (pairAt f r j c k) = j ∧ pC (pairAt f r j c k) = c ∧ pK (pairAt f r j c k) = k
  --> fPair : ∀ i < nP, pF i < nF ∧ pR i < rows (pF i) ∧ pC i < cols (pF i) (pR i) ∧ pK i < order (pF i) ∧ pJ i < parts (pF i) (wordA (pF i) (pR i) 0) (wordB (pF i) (pR i) 0) ∧ pairAt (pF i) (pR i) (pJ i) (pC i) (pK i) = i ∧ four i 0 < nM ∧ four i 2 < nM
  --> fTerm : ∀ i < nP, ∀ t < 2 ^ size (four i 0), times i t = 0 ∨ badTerm i t (position i t) = 0
  --> fCount : (∑ i ∈ range nP, ∑ t ∈ range (2 ^ size (four i 0)), if times i t ≠ 0 then 1 else 0) = nT
  --> fMoment : ∀ q < nT, momentAt q < nW ∧ start (momentAt q) ≤ q ∧ q < start (momentAt q) + span (momentAt q)
  --> fSpan : ∀ w < nW, start w + span w ≤ nT ∧ degree w < top;  fTop : 2 < top ∧ pile 0 = 0 ∧ kind 0 = 1
  --> fPile : ∀ k < top, badCons (pile (k + 1)) origin (pile k) = 0 ∧ badMatch (symmetry (pile k) (pile k)) (pile k) 0 (pile k) 0 (pileW k) = 0
  --> fHop : ∀ e < dim + dim, badCons (put 0 (step origin e)) (step origin e) 0 = 0 ∧ badMatch (symmetry (put 0 (step origin e)) (pile 1)) (put 0 (step origin e)) 0 (pile 1) 0 (hopW e) = 0
  --> fBox : ∀ w < nW, boxAt w = 0 ∨ 0 ≤ boxWeight (boxAt w) ∧ boxSet (boxAt w) < nM ∧ size (boxSet (boxAt w)) < top ∧ badMatch (symmetry (boxSet (boxAt w)) (boxSet (boxAt w))) (boxSet (boxAt w)) 0 (boxSet (boxAt w)) 0 w = 0
  --> fSlot : ∀ f < nF, ∀ b < blocks f, ∀ r < rows f, ∀ g < order f, slot f b r g < sizeZ f b
  --> fPsd : ∀ f < nF, ∀ b < blocks f, psd (sizeZ f b) fun i j => Z f b i j
  --> fCap : ∀ k < top, leftover k ≤ cap k
  obtain ⟨σ, h1, h2⟩ := sym_turn (L := L) (fun k => ⟨axis g k, (fAxis g h.1 k k.2).1⟩)
    (fun k l e => Fin.ext (by
      --> k l : Fin dim;  e : (fun k => ⟨axis g ↑k, ⋯⟩) k = (fun k => ⟨axis g ↑k, ⋯⟩) l  ⊢ ↑k = ↑l
      rw [← (fAxis g h.1 k k.2).2, ← (fAxis g h.1 l l.2).2, Fin.mk.inj e])) fun k => Numerics.flip g k = 0
  --> σ : Equiv.Perm (St L);  h1 : Sym hopT σ
  --> h2 : ∀ (x : St L) (k : Fin dim), σ x k = if Numerics.flip g ↑k = 0 then x ⟨axis g ↑k, ⋯⟩ else -x ⟨axis g ↑k, ⋯⟩
  refine ⟨Equiv.addLeft (-pt t) * σ, fun x y => (sym_add _ _ _).trans (h1 x y), fun s hs => ?_⟩
  --> s : ℕ;  hs : act g t s < nS  ⊢ pt (act g t s) = (Equiv.addLeft (-pt t) * σ) (pt s)
  have h3 : g < nG ∧ t < nS ∧ s < nS := by_contra fun h' => by
    --> h' : ¬(g < nG ∧ t < nS ∧ s < nS)  ⊢ False
    rw [act, if_neg h'] at hs; /-> hs : nS < nS -/ exact lt_irrefl _ hs
  rw [act, if_pos h3] at hs ⊢
  --> hs : minus (rot g s) t < nS  ⊢ pt (minus (rot g s) t) = (Equiv.addLeft (-pt t) * σ) (pt s)
  funext k
  --> k : Fin dim  ⊢ pt (minus (rot g s) t) k = (Equiv.addLeft (-pt t) * σ) (pt s) k
  obtain ⟨r1, r2⟩ := fRot g h.1 s h3.2.2 k k.2
  --> r1 : rot g s < nS
  --> r2 : coord (rot g s) ↑k = if Numerics.flip g ↑k = 0 then coord s (axis g ↑k) else 2 * R - coord s (axis g ↑k)
  have r3 := congrArg (Nat.cast : ℕ → ZMod L) ((fMinus _ r1 t h.2 k k.2).resolve_left (not_le.2 hs))
  --> r3 : ↑(coord (minus (rot g s) t) ↑k + coord t ↑k) = ↑(coord (rot g s) ↑k + R)
  simp only [Equiv.Perm.mul_apply, Equiv.coe_addLeft, Pi.add_apply, Pi.neg_apply, h2, pt]
  --> ⊢ ↑(coord (minus (rot g s) t) ↑k) - ↑R = -(↑(coord t ↑k) - ↑R) + if Numerics.flip g ↑k = 0 then ↑(coord s (axis g ↑k)) - ↑R else -(↑(coord s (axis g ↑k)) - ↑R)
  rw [r2] at r3
  --> r3 : … = ↑((if Numerics.flip g ↑k = 0 then coord s (axis g ↑k) else 2 * R - coord s (axis g ↑k)) + R)
  by_cases hf : Numerics.flip g k = 0
  --> hf : Numerics.flip g ↑k = 0
  · rw [if_pos hf] at r3 ⊢; push_cast at r3; /-> r3 : ↑(coord (minus (rot g s) t) ↑k) + ↑(coord t ↑k) = ↑(coord s (axis g ↑k)) + ↑R  ⊢ ↑(coord (minus (rot g s) t) ↑k) - ↑R = -(↑(coord t ↑k) - ↑R) + (↑(coord s (axis g ↑k)) - ↑R) -/ linear_combination r3
  --> hf : ¬Numerics.flip g ↑k = 0
  · rw [if_neg hf] at r3 ⊢
    --> r3 : ↑(coord (minus (rot g s) t) ↑k + coord t ↑k) = ↑(2 * R - coord s (axis g ↑k) + R)
    --> ⊢ ↑(coord (minus (rot g s) t) ↑k) - ↑R = -(↑(coord t ↑k) - ↑R) + -(↑(coord s (axis g ↑k)) - ↑R)
    rw [Nat.cast_add, Nat.cast_add, Nat.cast_sub (fCoord s h3.2.2 _ (fAxis g h.1 k k.2).1)] at r3
    --> r3 : ↑(coord (minus (rot g s) t) ↑k) + ↑(coord t ↑k) = ↑(2 * R) - ↑(coord s (axis g ↑k)) + ↑R
    push_cast at r3; /-> r3 : ↑(coord (minus (rot g s) t) ↑k) + ↑(coord t ↑k) = 2 * ↑R - ↑(coord s (axis g ↑k)) + ↑R -/ linear_combination r3

lemma step_sum {s : ℕ} (hs : s < nS) (h : ∀ e < dim + dim, step s e < nS) (F : St L → ℝ) :
    ∑ y, hopT (pt s) y * F y = ∑ e ∈ range (dim + dim), F (pt (step s e)) := by
  have key : ∀ e < dim + dim, ∀ l : Fin dim, coord (step s e) l + (if e = dim + l then 1 else 0) =
      coord s l + (if e = l then 1 else 0) := by
    facts; exact fun e he l => (fStep s hs e he l l.2).resolve_left (not_le.2 (h e he))
  clear hF
  rw [hop_sum, sum_range_add, ← sum_add_distrib, Finset.sum_range]
  --> ⊢ ∑ k, (F (pt s + ev k) + F (pt s - ev k)) = ∑ i, (F (pt (step s ↑i)) + F (pt (step s (dim + ↑i))))
  refine sum_congr rfl fun k _ => ?_
  --> k : Fin dim;  x✝ : k ∈ univ
  --> ⊢ F (pt s + ev k) + F (pt s - ev k) = F (pt (step s ↑k)) + F (pt (step s (dim + ↑k)))
  have hk := k.2
  --> hk : ↑k < dim
  congr 2 <;> funext l <;> have hl := l.2
  --> l : Fin dim;  hl : ↑l < dim  ⊢ (pt s + ev k) l = pt (step s ↑k) l
  · have := congrArg (Nat.cast : ℕ → ZMod L) (key k (by omega) l)
    --> this : ↑(coord (step s ↑k) ↑l + if ↑k = dim + ↑l then 1 else 0) = ↑(coord s ↑l + if ↑k = ↑l then 1 else 0)
    rw [if_neg (by omega)] at this
    --> this : ↑(coord (step s ↑k) ↑l + 0) = ↑(coord s ↑l + if ↑k = ↑l then 1 else 0)
    simp only [Fin.val_inj, eq_comm (a := k)] at this; push_cast at this
    --> this : ↑(coord (step s ↑k) ↑l) + 0 = ↑(coord s ↑l) + if l = k then 1 else 0
    simp only [pt, ev, Pi.add_apply, Pi.single_apply]; /-> ⊢ (↑(coord s ↑l) - ↑R + if l = k then 1 else 0) = ↑(coord (step s ↑k) ↑l) - ↑R -/ linear_combination -this
  --> l : Fin dim;  hl : ↑l < dim  ⊢ (pt s - ev k) l = pt (step s (dim + ↑k)) l
  · have := congrArg (Nat.cast : ℕ → ZMod L) (key (dim + k) (by omega) l)
    --> this : ↑(coord (step s (dim + ↑k)) ↑l + if dim + ↑k = dim + ↑l then 1 else 0) = ↑(coord s ↑l + if dim + ↑k = ↑l then 1 else 0)
    rw [if_neg (c := dim + k = l) (by omega)] at this
    --> this : ↑(coord (step s (dim + ↑k)) ↑l + if dim + ↑k = dim + ↑l then 1 else 0) = ↑(coord s ↑l + 0)
    simp only [add_right_inj, Fin.val_inj, eq_comm (a := k)] at this; push_cast at this
    --> this : (↑(coord (step s (dim + ↑k)) ↑l) + if l = k then 1 else 0) = ↑(coord s ↑l) + 0
    simp only [pt, ev, Pi.sub_apply, Pi.single_apply]; /-> ⊢ (↑(coord s ↑l) - ↑R - if l = k then 1 else 0) = ↑(coord (step s (dim + ↑k)) ↑l) - ↑R -/ linear_combination -this

variable {Q : Form (St L)} {e : ℝ} (hQ : Mom hopT U mu Q e)

def mom (Q : Form (St L)) (w : ℕ) : ℝ := Q 0 (MW w 0) 0 (MW w 1)

def form (Q : Form (St L)) (f : ℕ) : Form (St L) := if kind f = 0 then Q else Kop hopT U mu Q

include hQ in
lemma of_badMatch {h a b c d w : ℕ} (hm : badMatch h a b c d w = 0) :
    w < nW ∧ Q 0 (MS a + MS b) 0 (MS c + MS d) = mom Q w := by
  unfold badMatch at hm
  --> hm : (if w < nW then 0 else 1) + badSide (h / 2) (anchor (h / 2) a b c d) a b w (h % 2) + badSide (h / 2) (anchor (h / 2) a b c d) c d w (1 - h % 2) = 0
  generalize anchor _ a b c d = t at hm
  --> t : ℕ
  --> hm : (if w < nW then 0 else 1) + badSide (h / 2) t a b w (h % 2) + badSide (h / 2) t c d w (1 - h % 2) = 0
  obtain ⟨σ, h1, h2⟩ := act_sym (L := L) hF (h / 2) t
  --> σ : Equiv.Perm (St L);  h1 : Sym hopT σ
  --> h2 : ∀ (n : ℕ) (f : ℕ → ℕ) (A : Multiset ℕ), (∀ p < n, f p < nS) → lst n f = Multiset.map (act (h / 2) t) A → Multiset.map pt (lst n f) = Multiset.map (⇑σ) (Multiset.map pt A)
  have key : ∀ {a b z}, badSide (h / 2) t a b w z = 0 → (MS a + MS b).map σ = MW w z := by
    intro a b z hb
    --> hm : (if w < nW then 0 else 1) + badSide (h / 2) t a✝ b✝ w (h % 2) + badSide (h / 2) t c d w (1 - h % 2) = 0
    --> z : ℕ;  hb : badSide (h / 2) t a b w z = 0
    obtain ⟨h3, h4⟩ := bad_zero hb
    --> h3 : degree w = size a + size b
    --> h4 : ∀ i < degree w, site w z i < nS ∧ siteCnt (degree w) w z (site w z i) = hits (size a) (h / 2) t a (site w z i) + hits (size b) (h / 2) t b (site w z i)
    rw [MW, h2 _ _ (ms a + ms b) (fun p hp => (h4 p hp).1), Multiset.map_add pt]; /-> ⊢ Multiset.map (⇑σ) (MS a + MS b) = Multiset.map (⇑σ) (Multiset.map pt (ms a) + Multiset.map pt (ms b)) -/ · rfl
    --> ⊢ lst (degree w) (site w z) = Multiset.map (act (h / 2) t) (ms a + ms b)
    refine lst_eq (by simp [h3, ms]) fun p hp => ?_
    --> p : ℕ;  hp : p < degree w
    --> ⊢ Multiset.count (site w z p) (lst (degree w) (site w z)) = Multiset.count (site w z p) (Multiset.map (act (h / 2) t) (ms a + ms b))
    simpa only [siteCnt_eq, hits_eq, Multiset.map_add, Multiset.count_add] using (h4 p hp).2
  simp only [Nat.add_eq_zero_iff] at hm
  --> hm : ((if w < nW then 0 else 1) = 0 ∧ badSide (h / 2) t a b w (h % 2) = 0) ∧ badSide (h / 2) t c d w (1 - h % 2) = 0
  refine ⟨by simpa using hm.1.1, ?_⟩
  --> ⊢ Q 0 (MS a + MS b) 0 (MS c + MS d) = mom Q w
  rw [← hQ.inv σ h1, key hm.1.2, key hm.2, Multiset.map_zero, mom]
  --> ⊢ Q 0 (MW w (h % 2)) 0 (MW w (1 - h % 2)) = Q 0 (MW w 0) 0 (MW w 1)
  rcases Nat.mod_two_eq_zero_or_one h with e | e <;> rw [e]
  --> hQ : Mom hopT U mu Q e✝;  e : h % 2 = 1  ⊢ Q 0 (MW w 1) 0 (MW w (1 - 1)) = Q 0 (MW w 0) 0 (MW w 1)
  exact hQ.gram.symm _ _ _ _

include hQ in
lemma family_nonneg {f : ℕ} (hf : f < nF) :
    0 ≤ ∑ r ∈ range (rows f), ∑ c ∈ range (cols f r), ∑ k ∈ range (order f), Y f r c k *
      form Q f (MS (wordA f r 0)) (MS (wordB f r 0)) (MS (colA f c k)) (MS (colB f c k)) := by
  facts
  --> fCoord : ∀ s < nS, ∀ k < dim, coord s k ≤ 2 * R
  --> fCode : ∀ s < nS, ∑ k ∈ range dim, coord s k * stride k = s
  --> fAxis : ∀ g < nG, ∀ k < dim, axis g k < dim ∧ unaxis g (axis g k) = k
  --> fRot : ∀ g < nG, ∀ s < nS, ∀ k < dim, rot g s < nS ∧ coord (rot g s) k = if Numerics.flip g k = 0 then coord s (axis g k) else 2 * R - coord s (axis g k)
  --> fMinus : ∀ s < nS, ∀ t < nS, ∀ k < dim, nS ≤ minus s t ∨ coord (minus s t) k + coord t k = coord s k + R
  --> fStep : ∀ s < nS, ∀ e < dim + dim, ∀ k < dim, nS ≤ step s e ∨ (coord (step s e) k + if e = dim + k then 1 else 0) = coord s k + if e = k then 1 else 0
  --> fEmpty : size 0 = 0;  fDrop : ∀ a < nM, ∀ p < size a, badCons a (el a p) (drop a (el a p)) = 0
  --> fMult : ∀ f < nF, ∀ g < order f, mult g 0 = g ∧ ∀ k < order f, mult g k < order f ∧ ∀ l < k, mult g k ≠ mult g l
  --> fTurn : ∀ f < nF, f = 0 ∨ ∀ r < rows f, ∀ g < order f, ∀ k < order f, badTurn g (wordA f r k) (wordA f r (mult g k)) = 0 ∧ badTurn g (wordB f r k) (wordB f r (mult g k)) = 0
  --> fHam : ∀ f < nF, ∀ r < rows f, kind f = 0 ∨ badHam (wordA f r 0) (wordB f r 0) = 0 ∧ badHam (wordB f r 0) (wordA f r 0) = 0
  --> fPairAt : ∀ f < nF, ∀ r < rows f, ∀ c < cols f r, ∀ k < order f, ∀ j < parts f (wordA f r 0) (wordB f r 0), pairAt f r j c k < nP ∧ pF (pairAt f r j c k) = f ∧ pR (pairAt f r j c k) = r ∧ pJ (pairAt f r j c k) = j ∧ pC (pairAt f r j c k) = c ∧ pK (pairAt f r j c k) = k
  --> fPair : ∀ i < nP, pF i < nF ∧ pR i < rows (pF i) ∧ pC i < cols (pF i) (pR i) ∧ pK i < order (pF i) ∧ pJ i < parts (pF i) (wordA (pF i) (pR i) 0) (wordB (pF i) (pR i) 0) ∧ pairAt (pF i) (pR i) (pJ i) (pC i) (pK i) = i ∧ four i 0 < nM ∧ four i 2 < nM
  --> fTerm : ∀ i < nP, ∀ t < 2 ^ size (four i 0), times i t = 0 ∨ badTerm i t (position i t) = 0
  --> fCount : (∑ i ∈ range nP, ∑ t ∈ range (2 ^ size (four i 0)), if times i t ≠ 0 then 1 else 0) = nT
  --> fMoment : ∀ q < nT, momentAt q < nW ∧ start (momentAt q) ≤ q ∧ q < start (momentAt q) + span (momentAt q)
  --> fSpan : ∀ w < nW, start w + span w ≤ nT ∧ degree w < top;  fTop : 2 < top ∧ pile 0 = 0 ∧ kind 0 = 1
  --> fPile : ∀ k < top, badCons (pile (k + 1)) origin (pile k) = 0 ∧ badMatch (symmetry (pile k) (pile k)) (pile k) 0 (pile k) 0 (pileW k) = 0
  --> fHop : ∀ e < dim + dim, badCons (put 0 (step origin e)) (step origin e) 0 = 0 ∧ badMatch (symmetry (put 0 (step origin e)) (pile 1)) (put 0 (step origin e)) 0 (pile 1) 0 (hopW e) = 0
  --> fBox : ∀ w < nW, boxAt w = 0 ∨ 0 ≤ boxWeight (boxAt w) ∧ boxSet (boxAt w) < nM ∧ size (boxSet (boxAt w)) < top ∧ badMatch (symmetry (boxSet (boxAt w)) (boxSet (boxAt w))) (boxSet (boxAt w)) 0 (boxSet (boxAt w)) 0 w = 0
  --> fSlot : ∀ f < nF, ∀ b < blocks f, ∀ r < rows f, ∀ g < order f, slot f b r g < sizeZ f b
  --> fPsd : ∀ f < nF, ∀ b < blocks f, psd (sizeZ f b) fun i j => Z f b i j
  --> fCap : ∀ k < top, leftover k ≤ cap k
  by_cases h0 : f = 0
  --> h0 : f = 0
  · subst h0
    --> hf : 0 < nF
    --> ⊢ 0 ≤ ∑ r ∈ range (rows 0), ∑ c ∈ range (cols 0 r), ∑ k ∈ range (order 0), Y 0 r c k * form Q 0 (MS (wordA 0 r 0)) (MS (wordB 0 r 0)) (MS (colA 0 c k)) (MS (colB 0 c k))
    simp only [colA, colB, if_true, MS_zero hF, form, fTop.2.2, one_ne_zero, if_false, hQ.eom, mul_zero,
      sum_const_zero, le_refl]
  --> h0 : ¬f = 0
  have hP : Pos (form Q f) := by unfold form; split_ifs; /-> h✝ : kind f = 0  ⊢ Pos Q -/ exacts [hQ.gram, hQ.kkt]
  have hI : ∀ σ, Sym hopT σ → ∀ a b c d : Multiset (St L),
      form Q f (a.map σ) (b.map σ) (c.map σ) (d.map σ) = form Q f a b c d := by
    intro σ hσ a b c d
    --> σ : Equiv.Perm (St L);  hσ : Sym hopT σ;  a b c d : Multiset (St L)
    unfold form; split_ifs
    --> h✝ : kind f = 0
    --> ⊢ Q (Multiset.map (⇑σ) a) (Multiset.map (⇑σ) b) (Multiset.map (⇑σ) c) (Multiset.map (⇑σ) d) = Q a b c d
    · exact hQ.inv σ hσ _ _ _ _
    --> h✝ : ¬kind f = 0
    --> ⊢ Kop hopT U mu Q (Multiset.map (⇑σ) a) (Multiset.map (⇑σ) b) (Multiset.map (⇑σ) c) (Multiset.map (⇑σ) d) = Kop hopT U mu Q a b c d
    · simp only [Kop, ← Dop_map U mu hσ, hQ.inv σ hσ]
  generalize form Q f = F at hP hI
  --> F : Form (St L);  hP : Pos F
  --> hI : ∀ (σ : Equiv.Perm (St L)), Sym hopT σ → ∀ (a b c d : Multiset (St L)), F (Multiset.map (⇑σ) a) (Multiset.map (⇑σ) b) (Multiset.map (⇑σ) c) (Multiset.map (⇑σ) d) = F a b c d
  --> ⊢ 0 ≤ ∑ r ∈ range (rows f), ∑ c ∈ range (cols f r), ∑ k ∈ range (order f), Y f r c k * F (MS (wordA f r 0)) (MS (wordB f r 0)) (MS (colA f c k)) (MS (colB f c k))
  let T : ℕ → ℕ → ℕ → ℕ → ℝ := fun r g c h =>
    F (MS (wordA f r g)) (MS (wordB f r g)) (MS (wordA f c h)) (MS (wordB f c h))
  have hT : ∀ r < rows f, ∀ c < rows f, ∀ g < order f, ∀ k < order f, T r g c (mult g k) = T r 0 c k := by
    intro r hr c hc g hg k hk
    --> r : ℕ;  hr : r < rows f;  c : ℕ;  hc : c < rows f;  g : ℕ;  hg : g < order f;  k : ℕ
    --> hk : k < order f
    obtain ⟨σ, h1, h2⟩ := act_sym (L := L) hF g origin
    --> σ : Equiv.Perm (St L);  h1 : Sym hopT σ
    --> h2 : ∀ (n : ℕ) (f : ℕ → ℕ) (A : Multiset ℕ), (∀ p < n, f p < nS) → lst n f = Multiset.map (act g origin) A → Multiset.map pt (lst n f) = Multiset.map (⇑σ) (Multiset.map pt A)
    have key : ∀ {a b}, badTurn g a b = 0 → MS b = (MS a).map σ := by
      intro a b hb
      --> a b : ℕ;  hb : badTurn g a b = 0
      obtain ⟨h3, h4⟩ := bad_zero hb
      --> h3 : size b = size a
      --> h4 : ∀ i < size b, el b i < nS ∧ cnt b (el b i) = hits (size a) g origin a (el b i)
      refine h2 _ _ (ms a) (fun p hp => (h4 p hp).1) (lst_eq (by simp [h3, ms]) fun p hp => ?_)
      --> p : ℕ;  hp : p < size b
      --> ⊢ Multiset.count (el b p) (lst (size b) (el b)) = Multiset.count (el b p) (Multiset.map (act g origin) (ms a))
      simpa only [cnt_eq, hits_eq, ms] using (h4 p hp).2
    have t1 := (fTurn f hf).resolve_left h0 r hr g hg 0 (Nat.zero_lt_of_lt hg)
    --> t1 : badTurn g (wordA f r 0) (wordA f r (mult g 0)) = 0 ∧ badTurn g (wordB f r 0) (wordB f r (mult g 0)) = 0
    have t2 := (fTurn f hf).resolve_left h0 c hc g hg k hk
    --> t2 : badTurn g (wordA f c k) (wordA f c (mult g k)) = 0 ∧ badTurn g (wordB f c k) (wordB f c (mult g k)) = 0
    rw [(fMult f hf g hg).1] at t1
    --> t1 : badTurn g (wordA f r 0) (wordA f r g) = 0 ∧ badTurn g (wordB f r 0) (wordB f r g) = 0
    simp only [T]
    --> ⊢ F (MS (wordA f r g)) (MS (wordB f r g)) (MS (wordA f c (mult g k))) (MS (wordB f c (mult g k))) = F (MS (wordA f r 0)) (MS (wordB f r 0)) (MS (wordA f c k)) (MS (wordB f c k))
    rw [key t1.1, key t1.2, key t2.1, key t2.2, hI σ h1]
  let S : ℕ → ℕ → ℕ → ℝ := fun b r c => ∑ g ∈ range (order f), ∑ h ∈ range (order f),
    weight f b r g * weight f b c h * Z f b (slot f b r g) (slot f b c h) * T r g c h
  have hS : ∀ b ∈ range (blocks f),
      0 ≤ ∑ r ∈ range (rows f), ∑ c ∈ range (r + 1), (if c = r then 1 else 2) * S b r c := by
    intro b hb
    --> b : ℕ;  hb : b ∈ range (blocks f)
    rw [sum_fold]
    --> ⊢ 0 ≤ ∑ r ∈ range (rows f), ∑ c ∈ range (rows f), S b r c
    · refine (hP.pair (fPsd f hf b (mem_range.1 hb)) (κ := Fin (rows f) × Fin (order f))
        (fun i => slot f b i.1 i.2) (fun i => fSlot f hf b (mem_range.1 hb) _ i.1.2 _ i.2.2)
        (fun i => MS (wordA f i.1 i.2)) (fun i => MS (wordB f i.1 i.2)) fun i => weight f b i.1 i.2).trans_eq ?_
      --> ⊢ ∑ i, ∑ j, weight f b ↑i.1 ↑i.2 * weight f b ↑j.1 ↑j.2 * Z f b (slot f b ↑i.1 ↑i.2) (slot f b ↑j.1 ↑j.2) * F (MS (wordA f ↑i.1 ↑i.2)) (MS (wordB f ↑i.1 ↑i.2)) (MS (wordA f ↑j.1 ↑j.2)) (MS (wordB f ↑j.1 ↑j.2)) = …
      simp only [S, T, Finset.sum_range, Fintype.sum_prod_type]
      exact sum_congr rfl fun _ _ => sum_comm
    --> ⊢ ∀ (r c : ℕ), S b r c = S b c r
    · intro r c
      --> r c : ℕ
      simp only [S, T, Z]
      rw [sum_comm]; refine sum_congr rfl fun g _ => sum_congr rfl fun h _ => ?_
      --> g : ℕ;  x✝¹ : g ∈ range (order f);  h : ℕ;  x✝ : h ∈ range (order f)
      --> ⊢ weight f b r h * weight f b c g * entries (entryAt f b (max (slot f b r h) (slot f b c g)) (min (slot f b r h) (slot f b c g))) * F (MS (wordA f r h)) (MS (wordB f r h)) (MS (wordA f c g)) (MS (wordB f c g)) = weight f b c g * weight f b r h * entries (entryAt f b (max (slot f b c g) (slot f b r h)) (min (slot f b c g) (slot f b r h))) * F (MS (wordA f c g)) (MS (wordB f c g)) (MS (wordA f r h)) (MS (wordB f r h))
      rw [hP.symm, max_comm, min_comm, mul_comm (weight _ _ _ _)]
  refine (sum_nonneg hS).trans_eq ?_
  --> ⊢ ∑ i ∈ range (blocks f), ∑ r ∈ range (rows f), ∑ c ∈ range (r + 1), (if c = r then 1 else 2) * S i r c = …
  simp only [cols, Y, colA, colB, if_neg h0, Nat.cast_ite, Nat.cast_one, Nat.cast_ofNat]
  --> ⊢ … = ∑ x ∈ range (rows f), ∑ x_1 ∈ range (x + 1), ∑ x_2 ∈ range (order f), ((if x_1 = x then 1 else 2) * ∑ b ∈ range (blocks f), ∑ g ∈ range (order f), weight f b x g * weight f b x_1 (mult g x_2) * Z f b (slot f b x g) (slot f b x_1 (mult g x_2))) * F (MS (wordA f x 0)) (MS (wordB f x 0)) (MS (wordA f x_1 x_2)) (MS (wordB f x_1 x_2))
  rw [sum_comm]; refine sum_congr rfl fun r hr => ?_
  --> r : ℕ;  hr : r ∈ range (rows f)
  --> ⊢ ∑ x ∈ range (blocks f), ∑ c ∈ range (r + 1), (if c = r then 1 else 2) * S x r c = ∑ x ∈ range (r + 1), ∑ x_1 ∈ range (order f), ((if x = r then 1 else 2) * ∑ b ∈ range (blocks f), ∑ g ∈ range (order f), weight f b r g * weight f b x (mult g x_1) * Z f b (slot f b r g) (slot f b x (mult g x_1))) * F (MS (wordA f r 0)) (MS (wordB f r 0)) (MS (wordA f x x_1)) (MS (wordB f x x_1))
  rw [sum_comm]; refine sum_congr rfl fun c hc => ?_
  --> c : ℕ;  hc : c ∈ range (r + 1)
  --> ⊢ ∑ x ∈ range (blocks f), (if c = r then 1 else 2) * S x r c = ∑ x ∈ range (order f), ((if c = r then 1 else 2) * ∑ b ∈ range (blocks f), ∑ g ∈ range (order f), weight f b r g * weight f b c (mult g x) * Z f b (slot f b r g) (slot f b c (mult g x))) * F (MS (wordA f r 0)) (MS (wordB f r 0)) (MS (wordA f c x)) (MS (wordB f c x))
  simp only [mul_assoc (if c = r then (1 : ℝ) else 2), ← mul_sum _ _ (if c = r then (1 : ℝ) else 2)]
  --> ⊢ (if c = r then 1 else 2) * ∑ i ∈ range (blocks f), S i r c = (if c = r then 1 else 2) * ∑ i ∈ range (order f), (∑ b ∈ range (blocks f), ∑ g ∈ range (order f), weight f b r g * weight f b c (mult g i) * Z f b (slot f b r g) (slot f b c (mult g i))) * F (MS (wordA f r 0)) (MS (wordB f r 0)) (MS (wordA f c i)) (MS (wordB f c i))
  refine congrArg _ ?_
  --> ⊢ ∑ i ∈ range (blocks f), S i r c = …
  simp only [sum_mul]
  --> ⊢ ∑ i ∈ range (blocks f), S i r c = ∑ x ∈ range (order f), ∑ x_1 ∈ range (blocks f), ∑ i ∈ range (order f), weight f x_1 r i * weight f x_1 c (mult i x) * Z f x_1 (slot f x_1 r i) (slot f x_1 c (mult i x)) * F (MS (wordA f r 0)) (MS (wordB f r 0)) (MS (wordA f c x)) (MS (wordB f c x))
  rw [sum_comm (s := range (order f))]; refine sum_congr rfl fun b _ => ?_
  --> b : ℕ;  x✝ : b ∈ range (blocks f)
  --> ⊢ S b r c = ∑ x ∈ range (order f), ∑ i ∈ range (order f), weight f b r i * weight f b c (mult i x) * Z f b (slot f b r i) (slot f b c (mult i x)) * …
  rw [sum_comm]; refine sum_congr rfl fun g hg => ?_
  --> g : ℕ;  hg : g ∈ range (order f)
  --> ⊢ ∑ h ∈ range (order f), weight f b r g * weight f b c h * Z f b (slot f b r g) (slot f b c h) * T r g c h = ∑ x ∈ range (order f), weight f b r g * weight f b c (mult g x) * Z f b (slot f b r g) (slot f b c (mult g x)) * …
  have hm := (fMult f hf g (mem_range.1 hg)).2
  --> hm : ∀ k < order f, mult g k < order f ∧ ∀ l < k, mult g k ≠ mult g l
  have hinj : Set.InjOn (mult g) (range (order f)) := by
    intro k hk l hl e
    --> hQ : Mom hopT U mu Q e✝;  k : ℕ;  hk : k ∈ ↑(range (order f));  l : ℕ;  hl : l ∈ ↑(range (order f))
    --> e : mult g k = mult g l  ⊢ k = l
    rcases lt_trichotomy k l with h | h | h
    --> h : k < l
    exacts [((hm l (mem_range.1 hl)).2 k h e.symm).elim, h, ((hm k (mem_range.1 hk)).2 l h e).elim]
  have him : (range (order f)).image (mult g) = range (order f) :=
    eq_of_subset_of_card_le (image_subset_iff.2 fun k hk => mem_range.2 (hm k (mem_range.1 hk)).1)
      (card_image_of_injOn hinj).ge
  conv_lhs => rw [← him, sum_image hinj]
  --> ⊢ ∑ x ∈ range (order f), … * T r g c (mult g x) = ∑ x ∈ range (order f), weight f b r g * weight f b c (mult g x) * Z f b (slot f b r g) (slot f b c (mult g x)) * …
  refine sum_congr rfl fun k hk => ?_
  --> k : ℕ;  hk : k ∈ range (order f)
  --> ⊢ weight f b r g * weight f b c (mult g k) * Z f b (slot f b r g) (slot f b c (mult g k)) * T r g c (mult g k) = weight f b r g * weight f b c (mult g k) * Z f b (slot f b r g) (slot f b c (mult g k)) * F (MS (wordA f r 0)) (MS (wordB f r 0)) (MS (wordA f c k)) (MS (wordB f c k))
  rw [hT r (mem_range.1 hr) c ((mem_range.1 hc).trans_le (mem_range.1 hr)) g (mem_range.1 hg) k (mem_range.1 hk)]

include hL

lemma count_sub {a s : ℕ} (ha : a < nM) (hs : s < nS) {A : Multiset ℕ} (hA : ∀ t ∈ A, t ∈ ms a) :
    (A.map (pt (L := L))).count (pt s) = A.count s := by
  rw [Multiset.count_map, Multiset.count_eq_card_filter_eq]
  --> ⊢ (Multiset.filter (fun a => pt s = pt a) A).card = (Multiset.filter (fun x => s = x) A).card
  refine congrArg _ (Multiset.filter_congr fun t ht => ⟨fun h => ?_, fun h => by rw [h]⟩)
  --> t : ℕ;  ht : t ∈ A;  h : pt s = pt t  ⊢ s = t
  have ht := (of_badCons (drop_ok hF ha (hA t ht))).2.2.1
  --> ht : t < nS
  facts
  --> fCoord : ∀ s < nS, ∀ k < dim, coord s k ≤ 2 * R
  --> fCode : ∀ s < nS, ∑ k ∈ range dim, coord s k * stride k = s
  --> fAxis : ∀ g < nG, ∀ k < dim, axis g k < dim ∧ unaxis g (axis g k) = k
  --> fRot : ∀ g < nG, ∀ s < nS, ∀ k < dim, rot g s < nS ∧ coord (rot g s) k = if Numerics.flip g k = 0 then coord s (axis g k) else 2 * R - coord s (axis g k)
  --> fMinus : ∀ s < nS, ∀ t < nS, ∀ k < dim, nS ≤ minus s t ∨ coord (minus s t) k + coord t k = coord s k + R
  --> fStep : ∀ s < nS, ∀ e < dim + dim, ∀ k < dim, nS ≤ step s e ∨ (coord (step s e) k + if e = dim + k then 1 else 0) = coord s k + if e = k then 1 else 0
  --> fEmpty : size 0 = 0;  fDrop : ∀ a < nM, ∀ p < size a, badCons a (el a p) (drop a (el a p)) = 0
  --> fMult : ∀ f < nF, ∀ g < order f, mult g 0 = g ∧ ∀ k < order f, mult g k < order f ∧ ∀ l < k, mult g k ≠ mult g l
  --> fTurn : ∀ f < nF, f = 0 ∨ ∀ r < rows f, ∀ g < order f, ∀ k < order f, badTurn g (wordA f r k) (wordA f r (mult g k)) = 0 ∧ badTurn g (wordB f r k) (wordB f r (mult g k)) = 0
  --> fHam : ∀ f < nF, ∀ r < rows f, kind f = 0 ∨ badHam (wordA f r 0) (wordB f r 0) = 0 ∧ badHam (wordB f r 0) (wordA f r 0) = 0
  --> fPairAt : ∀ f < nF, ∀ r < rows f, ∀ c < cols f r, ∀ k < order f, ∀ j < parts f (wordA f r 0) (wordB f r 0), pairAt f r j c k < nP ∧ pF (pairAt f r j c k) = f ∧ pR (pairAt f r j c k) = r ∧ pJ (pairAt f r j c k) = j ∧ pC (pairAt f r j c k) = c ∧ pK (pairAt f r j c k) = k
  --> fPair : ∀ i < nP, pF i < nF ∧ pR i < rows (pF i) ∧ pC i < cols (pF i) (pR i) ∧ pK i < order (pF i) ∧ pJ i < parts (pF i) (wordA (pF i) (pR i) 0) (wordB (pF i) (pR i) 0) ∧ pairAt (pF i) (pR i) (pJ i) (pC i) (pK i) = i ∧ four i 0 < nM ∧ four i 2 < nM
  --> fTerm : ∀ i < nP, ∀ t < 2 ^ size (four i 0), times i t = 0 ∨ badTerm i t (position i t) = 0
  --> fCount : (∑ i ∈ range nP, ∑ t ∈ range (2 ^ size (four i 0)), if times i t ≠ 0 then 1 else 0) = nT
  --> fMoment : ∀ q < nT, momentAt q < nW ∧ start (momentAt q) ≤ q ∧ q < start (momentAt q) + span (momentAt q)
  --> fSpan : ∀ w < nW, start w + span w ≤ nT ∧ degree w < top;  fTop : 2 < top ∧ pile 0 = 0 ∧ kind 0 = 1
  --> fPile : ∀ k < top, badCons (pile (k + 1)) origin (pile k) = 0 ∧ badMatch (symmetry (pile k) (pile k)) (pile k) 0 (pile k) 0 (pileW k) = 0
  --> fHop : ∀ e < dim + dim, badCons (put 0 (step origin e)) (step origin e) 0 = 0 ∧ badMatch (symmetry (put 0 (step origin e)) (pile 1)) (put 0 (step origin e)) 0 (pile 1) 0 (hopW e) = 0
  --> fBox : ∀ w < nW, boxAt w = 0 ∨ 0 ≤ boxWeight (boxAt w) ∧ boxSet (boxAt w) < nM ∧ size (boxSet (boxAt w)) < top ∧ badMatch (symmetry (boxSet (boxAt w)) (boxSet (boxAt w))) (boxSet (boxAt w)) 0 (boxSet (boxAt w)) 0 w = 0
  --> fSlot : ∀ f < nF, ∀ b < blocks f, ∀ r < rows f, ∀ g < order f, slot f b r g < sizeZ f b
  --> fPsd : ∀ f < nF, ∀ b < blocks f, psd (sizeZ f b) fun i j => Z f b i j
  --> fCap : ∀ k < top, leftover k ≤ cap k
  rw [← fCode s hs, ← fCode t ht]
  --> ⊢ ∑ k ∈ range dim, coord s k * stride k = ∑ k ∈ range dim, coord t k * stride k
  refine sum_congr rfl fun k hk => ?_
  --> k : ℕ;  hk : k ∈ range dim  ⊢ coord s k * stride k = coord t k * stride k
  have hk := mem_range.1 hk
  --> hk : k < dim
  have := congrFun h ⟨k, hk⟩
  --> this : pt s ⟨k, hk⟩ = pt t ⟨k, hk⟩
  rw [pt, pt, sub_left_inj, ZMod.natCast_eq_natCast_iff', Nat.mod_eq_of_lt ((fCoord s hs k hk).trans_lt hL),
    Nat.mod_eq_of_lt ((fCoord t ht k hk).trans_lt hL)] at this
  --> this : coord s k = coord t k
  rw [this]

lemma count_MS {a s : ℕ} (ha : a < nM) (hs : s < nS) : (MS (L := L) a).count (pt s) = cnt a s := by
  rw [cnt_eq, MS, count_sub hF hL ha hs fun _ h => h]

lemma merged_eq {i : ℕ} (ha : boxSet i < nM) (n p : ℕ) (hp : p ≤ size (boxSet i)) : ∀ K, p < K →
    ∏ x, (n.descFactorial (((lst p (el (boxSet i))).map (pt (L := L))).count x) : ℝ) =
      ∑ j ∈ range K, merged p i j * n.descFactorial j := by
  have hd : ∀ j, (n.descFactorial (j + 1) : ℝ) = (n - j) * n.descFactorial j := by
    intro j; rw [Nat.descFactorial_succ]
    --> j : ℕ  ⊢ ↑((n - j) * n.descFactorial j) = (↑n - ↑j) * ↑(n.descFactorial j)
    rcases lt_or_ge n j with hj | hj
    --> hj : n < j
    · simp [Nat.descFactorial_eq_zero_iff_lt.2 hj]
    --> hj : j ≤ n
    · rw [Nat.cast_mul, Nat.cast_sub hj]
  induction p with
  --> hp : 0 ≤ size (boxSet i)
  --> ⊢ ∀ (K : ℕ), 0 < K → ∏ x, ↑(n.descFactorial (Multiset.count x (Multiset.map pt (lst 0 (el (boxSet i)))))) = ∑ j ∈ range K, merged 0 i j * ↑(n.descFactorial j)
  | zero => intro K hK; /-> K : ℕ;  hK : 0 < K -/ simp [merged.eq_1 0, hK]
  | succ p ih =>
    --> ih : p ≤ size (boxSet i) → ∀ (K : ℕ), p < K → ∏ x, ↑(n.descFactorial (Multiset.count x (Multiset.map pt (lst p (el (boxSet i)))))) = ∑ j ∈ range K, merged p i j * ↑(n.descFactorial j)
    --> hp : p + 1 ≤ size (boxSet i)
    --> ⊢ ∀ (K : ℕ), p + 1 < K → ∏ x, ↑(n.descFactorial (Multiset.count x (Multiset.map pt (lst (p + 1) (el (boxSet i)))))) = ∑ j ∈ range K, merged (p + 1) i j * ↑(n.descFactorial j)
    rintro (_ | K) hK
    --> hK : p + 1 < 0  ⊢ … = ∑ j ∈ range 0, …
    · exact (Nat.not_lt_zero _ hK).elim
    --> K : ℕ;  hK : p + 1 < K + 1  ⊢ … = ∑ j ∈ range (K + 1), …
    have i1 := ih (Nat.le_of_succ_le hp) K (Nat.lt_of_succ_lt_succ hK)
    --> i1 : ∏ x, ↑(n.descFactorial (Multiset.count x (Multiset.map pt (lst p (el (boxSet i)))))) = ∑ j ∈ range K, merged p i j * ↑(n.descFactorial j)
    have i2 := ih (Nat.le_of_succ_le hp) (K + 1) (Nat.lt_of_succ_lt hK)
    --> i2 : ∏ x, ↑(n.descFactorial (Multiset.count x (Multiset.map pt (lst p (el (boxSet i)))))) = ∑ j ∈ range (K + 1), merged p i j * ↑(n.descFactorial j)
    have hc := count_sub hF hL ha (of_badCons (drop_ok hF ha (mem_lst.2 ⟨p, hp, rfl⟩))).2.2.1
      (A := lst p (el (boxSet i))) fun t ht => by
        --> t : ℕ;  ht : t ∈ lst p (el (boxSet i))  ⊢ t ∈ ms (boxSet i)
        obtain ⟨q, hq, e⟩ := mem_lst.1 ht; /-> q : ℕ;  hq : q < p;  e : el (boxSet i) q = t -/ exact mem_lst.2 ⟨q, hq.trans hp, e⟩
    --> hc : Multiset.count (pt (el (boxSet i) p)) (Multiset.map pt (lst p (el (boxSet i)))) = Multiset.count (el (boxSet i) p) (lst p (el (boxSet i)))
    simp only [merged.eq_1 (p + 1), Nat.add_one_ne_zero, if_false, Nat.add_sub_cancel, cntTo_eq, ← hc,
      lst_succ, Multiset.map_cons]
    --> ⊢ ∏ x, ↑(n.descFactorial (Multiset.count x (pt (el (boxSet i) p) ::ₘ Multiset.map (fun x => pt x) (lst p (el (boxSet i)))))) = ∑ x ∈ range (K + 1), ((if x = 0 then 0 else merged p i (x - 1)) + (↑x - ↑(Multiset.count (pt (el (boxSet i) p)) (Multiset.map pt (lst p (el (boxSet i)))))) * merged p i x) * ↑(n.descFactorial x)
    generalize (lst p (el (boxSet i))).map (pt (L := L)) = A at i1 i2
    --> A : Multiset (St L)
    --> i1 : ∏ x, ↑(n.descFactorial (Multiset.count x A)) = ∑ j ∈ range K, merged p i j * ↑(n.descFactorial j)
    --> i2 : ∏ x, ↑(n.descFactorial (Multiset.count x A)) = ∑ j ∈ range (K + 1), merged p i j * ↑(n.descFactorial j)
    --> ⊢ ∏ x, ↑(n.descFactorial (Multiset.count x (pt (el (boxSet i) p) ::ₘ A))) = ∑ x ∈ range (K + 1), (… + (↑x - ↑(Multiset.count (pt (el (boxSet i) p)) A)) * merged p i x) * ↑(n.descFactorial x)
    generalize pt (L := L) (el (boxSet i) p) = y
    --> y : St L
    --> ⊢ ∏ x, ↑(n.descFactorial (Multiset.count x (y ::ₘ A))) = ∑ x ∈ range (K + 1), (… + (↑x - ↑(Multiset.count y A)) * merged p i x) * ↑(n.descFactorial x)
    have h1 : ∏ x, (n.descFactorial ((y ::ₘ A).count x) : ℝ) =
        (n - A.count y) * ∏ x, (n.descFactorial (A.count x) : ℝ) := by
      rw [← mul_prod_erase _ _ (mem_univ y), ← mul_prod_erase univ _ (mem_univ y), ← mul_assoc,
        Multiset.count_cons_self, hd]
      --> ⊢ (↑n - ↑(Multiset.count y A)) * ↑(n.descFactorial (Multiset.count y A)) * ∏ x ∈ univ.erase y, … = (↑n - ↑(Multiset.count y A)) * ↑(n.descFactorial (Multiset.count y A)) * ∏ x ∈ univ.erase y, …
      exact congrArg _ (prod_congr rfl fun x hx => by rw [Multiset.count_cons_of_ne (ne_of_mem_erase hx)])
    have h2 : merged p i K * n.descFactorial K = 0 := by rw [sum_range_succ] at i2; /-> i2 : … = ∑ x ∈ range K, merged p i x * ↑(n.descFactorial x) + merged p i K * ↑(n.descFactorial K) -/ linarith only [i1, i2]
    simp only [add_mul, sum_add_distrib]
    --> ⊢ … = ∑ x ∈ range (K + 1), … * ↑(n.descFactorial x) + ∑ x ∈ range (K + 1), … * ↑(n.descFactorial x)
    rw [h1, i1, sum_range_succ', sum_range_succ, mul_assoc _ (merged p i K), h2]
    --> ⊢ (↑n - ↑(Multiset.count y A)) * ∑ j ∈ range K, merged p i j * ↑(n.descFactorial j) = ∑ k ∈ range K, (if k + 1 = 0 then 0 else merged p i (k + 1 - 1)) * ↑(n.descFactorial (k + 1)) + (if 0 = 0 then 0 else merged p i (0 - 1)) * ↑(n.descFactorial 0) + (∑ x ∈ range K, … + (↑K - ↑(Multiset.count y A)) * 0)
    simp only [Nat.add_one_ne_zero, if_false, if_true, zero_mul, mul_zero, add_zero, Nat.add_sub_cancel, hd,
      mul_sum, ← sum_add_distrib]
    --> ⊢ ∑ i_1 ∈ range K, (↑n - ↑(Multiset.count y A)) * (merged p i i_1 * ↑(n.descFactorial i_1)) = ∑ x ∈ range K, (merged p i x * ((↑n - ↑x) * ↑(n.descFactorial x)) + …)
    exact sum_congr rfl fun _ _ => by ring

lemma Dop_eq {a b : ℕ} (h : badHam a b = 0) (F : Multiset (St L) → Multiset (St L) → ℝ) :
    Dop hopT U mu F (MS a) (MS b) = ∑ j ∈ range (size a * nE), hamC a (el a (j / nE)) (j % nE) *
      F (MS (hamA a (el a (j / nE)) (j % nE))) (MS (hamB b (el a (j / nE)) (j % nE))) := by
  simp only [badHam, Nat.add_eq_zero_iff, sum_eq_zero_iff, mem_range] at h
  --> h : (if a < nM then 0 else 1) = 0 ∧ ∀ i < size a, (badCons (put a (el a i)) (el a i) a = 0 ∧ badCons (put b (el a i)) (el a i) b = 0) ∧ ∀ i_1 < dim + dim, badCons (put (drop a (el a i)) (step (el a i) i_1)) (step (el a i) i_1) (drop a (el a i)) = 0
  have ha : a < nM := by simpa using h.1
  have hsum : ∀ G : St L → ℝ, ((MS a).map G).sum = ∑ p ∈ range (size a), G (pt (el a p)) := by
    intro G; simp only [MS, ms, lst, Multiset.map_map]; /-> G : St L → ℝ  ⊢ (Multiset.map (G ∘ pt ∘ el a) (Multiset.range (size a))).sum = ∑ p ∈ range (size a), G (pt (el a p)) -/ rfl
  rw [sum_divmod _ _ fun p e => hamC a (el a p) e * F (MS (hamA a (el a p) e)) (MS (hamB b (el a p) e)),
    Dop, hsum]
  --> ⊢ ∑ p ∈ range (size a), (U * F (pt (el a p) ::ₘ MS a) (pt (el a p) ::ₘ MS b) + (U / 2 * (↑(Multiset.count (pt (el a p)) (MS a)) - 1) - mu) * F (MS a) (MS b) - ∑ y, hopT (pt (el a p)) y * F (y ::ₘ (MS a).erase (pt (el a p))) (MS b)) = ∑ p ∈ range (size a), ∑ e ∈ range nE, hamC a (el a p) e * F (MS (hamA a (el a p) e)) (MS (hamB b (el a p) e))
  refine sum_congr rfl fun p hp => ?_
  --> p : ℕ;  hp : p ∈ range (size a)
  --> ⊢ U * F (pt (el a p) ::ₘ MS a) (pt (el a p) ::ₘ MS b) + (U / 2 * (↑(Multiset.count (pt (el a p)) (MS a)) - 1) - mu) * F (MS a) (MS b) - ∑ y, hopT (pt (el a p)) y * F (y ::ₘ (MS a).erase (pt (el a p))) (MS b) = ∑ e ∈ range nE, hamC a (el a p) e * F (MS (hamA a (el a p) e)) (MS (hamB b (el a p) e))
  obtain ⟨⟨h1, h2⟩, h3⟩ := h.2 p (mem_range.1 hp)
  --> h3 : ∀ i < dim + dim, badCons (put (drop a (el a p)) (step (el a p) i)) (step (el a p) i) (drop a (el a p)) = 0
  --> h1 : badCons (put a (el a p)) (el a p) a = 0;  h2 : badCons (put b (el a p)) (el a p) b = 0
  have h4 := drop_ok hF ha (mem_lst.2 ⟨p, mem_range.1 hp, rfl⟩)
  --> h4 : badCons a (el a p) (drop a (el a p)) = 0
  generalize el a p = x at h1 h2 h3 h4
  --> x : ℕ;  h1 : badCons (put a x) x a = 0;  h2 : badCons (put b x) x b = 0
  --> h3 : ∀ i < dim + dim, badCons (put (drop a x) (step x i)) (step x i) (drop a x) = 0
  --> h4 : badCons a x (drop a x) = 0
  --> ⊢ U * F (pt x ::ₘ MS a) (pt x ::ₘ MS b) + (U / 2 * (↑(Multiset.count (pt x) (MS a)) - 1) - mu) * F (MS a) (MS b) - ∑ y, hopT (pt x) y * F (y ::ₘ (MS a).erase (pt x)) (MS b) = ∑ e ∈ range nE, hamC a x e * F (MS (hamA a x e)) (MS (hamB b x e))
  have hx := (of_badCons h4).2.2.1
  --> hx : x < nS
  have h5 : ∀ e ∈ range (dim + dim), hamC a x e * F (MS (hamA a x e)) (MS (hamB b x e)) =
      -F (pt (step x e) ::ₘ (MS a).erase (pt x)) (MS b) := by
    intro e he
    --> e : ℕ;  he : e ∈ range (dim + dim)
    have he := mem_range.1 he
    --> he : e < dim + dim
    rw [hamC, hamA, hamB, if_pos he, if_pos he, if_neg he.ne, MS_cons (h3 e he), MS_cons h4,
      Multiset.erase_cons_head]; /-> ⊢ -1 * F (pt (step x e) ::ₘ MS (drop a x)) (MS b) = -F (pt (step x e) ::ₘ MS (drop a x)) (MS b) -/ ring
  rw [step_sum hF hx fun e he => (of_badCons (h3 e he)).2.2.1, count_MS hF hL ha hx, nE, sum_range_succ,
    sum_range_succ, sum_congr rfl h5, sum_neg_distrib]
  --> ⊢ … + (U / 2 * (↑(cnt a x) - 1) - mu) * F (MS a) (MS b) - ∑ e ∈ range (dim + dim), F (pt (step x e) ::ₘ (MS a).erase (pt x)) (MS b) = -∑ x_1 ∈ range (dim + dim), F (pt (step x x_1) ::ₘ (MS a).erase (pt x)) (MS b) + hamC a x (dim + dim) * F (MS (hamA a x (dim + dim))) (MS (hamB b x (dim + dim))) + hamC a x (dim + dim + 1) * F (MS (hamA a x (dim + dim + 1))) (MS (hamB b x (dim + dim + 1)))
  simp [hamC, hamA, hamB, MS_cons h1, MS_cons h2]; /-> ⊢ … = -∑ e ∈ range (dim + dim), F (pt (step x e) ::ₘ (MS a).erase (pt x)) (MS b) + U * F (pt x ::ₘ MS a) (pt x ::ₘ MS b) + (U / 2 * (↑(cnt a x) - 1) - mu) * F (MS a) (MS b) -/ ring

lemma form_parts {f r : ℕ} (hf : f < nF) (hr : r < rows f) (c d : Multiset (St L)) :
    form Q f (MS (wordA f r 0)) (MS (wordB f r 0)) c d =
      ∑ j ∈ range (parts f (wordA f r 0) (wordB f r 0)), partC f (wordA f r 0) (wordB f r 0) j *
        Q (MS (partA f (wordA f r 0) (wordB f r 0) j)) (MS (partB f (wordA f r 0) (wordB f r 0) j)) c d := by
  by_cases h : kind f = 0
  --> h : kind f = 0
  · simp [form, parts, partA, partB, partC, h]
  --> h : ¬kind f = 0
  have hh : badHam (wordA f r 0) (wordB f r 0) = 0 ∧ badHam (wordB f r 0) (wordA f r 0) = 0 := by
    facts; exact (fHam f hf r hr).resolve_left h
  generalize wordA f r 0 = a at hh; generalize wordB f r 0 = b at hh
  --> a b : ℕ;  hh : badHam a b = 0 ∧ badHam b a = 0
  --> ⊢ form Q f (MS a) (MS b) c d = ∑ j ∈ range (parts f a b), partC f a b j * Q (MS (partA f a b j)) (MS (partB f a b j)) c d
  simp only [form, parts, partA, partB, partC, if_neg h, Kop]
  rw [Dop_eq hF hL hh.1, Dop_eq hF hL hh.2, sum_range_add, sub_eq_add_neg, ← sum_neg_distrib]
  refine congrArg₂ _ (sum_congr rfl fun j hj => ?_) (sum_congr rfl fun j _ => ?_)
  --> j : ℕ;  hj : j ∈ range (size a * nE)  ⊢ (long)
  · simp only [if_pos (mem_range.1 hj)]
  --> j : ℕ;  x✝ : j ∈ range (size b * nE)  ⊢ (long)
  · simp

include hQ

lemma wick_eq (a n : ℕ) (b d : Multiset (St L)) : ∀ (u v : ℕ) (γ : Multiset ℕ), u < nM → v < nM →
    ms u = lst n (el a) + γ → Q ((lst n (el a)).map pt) b (MS v) (γ.map pt + d) =
      ∑ t ∈ range (2 ^ n), wick n a v t * Q 0 (b + MS (rest n a v t)) 0 (MS (rest n a u t) + d) := by
  induction n with
  | zero =>
    --> ⊢ ∀ (u v : ℕ) (γ : Multiset ℕ), u < nM → v < nM → ms u = lst 0 (el a) + γ → Q (Multiset.map pt (lst 0 (el a))) b (MS v) (Multiset.map pt γ + d) = ∑ t ∈ range (2 ^ 0), ↑(wick 0 a v t) * Q 0 (b + MS (rest 0 a v t)) 0 (MS (rest 0 a u t) + d)
    intro u v γ hu hv h
    --> u v : ℕ;  γ : Multiset ℕ;  hu : u < nM;  hv : v < nM;  h : ms u = lst 0 (el a) + γ
    rw [pow_zero, sum_range_one, wick, rest.eq_1 0 a v, rest.eq_1 0 a u, lst_zero, Multiset.map_zero, hQ.base]
    simp [MS, h]
  | succ n ih =>
    --> ih : ∀ (u v : ℕ) (γ : Multiset ℕ), u < nM → v < nM → ms u = lst n (el a) + γ → Q (Multiset.map pt (lst n (el a))) b (MS v) (Multiset.map pt γ + d) = ∑ t ∈ range (2 ^ n), ↑(wick n a v t) * Q 0 (b + MS (rest n a v t)) 0 (MS (rest n a u t) + d)
    --> ⊢ ∀ (u v : ℕ) (γ : Multiset ℕ), u < nM → v < nM → ms u = lst (n + 1) (el a) + γ → Q (Multiset.map pt (lst (n + 1) (el a))) b (MS v) (Multiset.map pt γ + d) = ∑ t ∈ range (2 ^ (n + 1)), ↑(wick (n + 1) a v t) * Q 0 (b + MS (rest (n + 1) a v t)) 0 (MS (rest (n + 1) a u t) + d)
    intro u v γ hu hv h
    --> u v : ℕ;  γ : Multiset ℕ;  hu : u < nM;  hv : v < nM;  h : ms u = lst (n + 1) (el a) + γ
    rw [lst_succ, Multiset.cons_add] at h
    --> h : ms u = el a n ::ₘ (lst n (el a) + γ)
    obtain ⟨-, u1, hx, u2⟩ := of_badCons (drop_ok hF hu (s := el a n) (by simp [h]))
    --> u1 : drop u (el a n) < nM;  hx : el a n < nS;  u2 : ms u = el a n ::ₘ ms (drop u (el a n))
    have e1 : ∀ t, wick (n + 1) a v t = if t % 2 = 0 then wick n a v (t / 2) else
        cnt v (el a n) * wick n a (drop v (el a n)) (t / 2) := by
      intro t; rw [wick]; /-> t : ℕ  ⊢ (if n + 1 = 0 then 1 else if t % 2 = 0 then wick (n + 1 - 1) a v (t / 2) else if cnt v (el a (n + 1 - 1)) = 0 then 0 else cnt v (el a (n + 1 - 1)) * wick (n + 1 - 1) a (drop v (el a (n + 1 - 1))) (t / 2)) = … -/ by_cases hc : cnt v (el a n) = 0 <;> simp [hc]
    have e2 : ∀ v t, rest (n + 1) a v t = rest n a (if t % 2 = 0 then v else drop v (el a n)) (t / 2) := by
      intro v t; rw [rest]; /-> hv : v✝ < nM;  e1 : ∀ (t : ℕ), wick (n + 1) a v✝ t = if t % 2 = 0 then wick n a v✝ (t / 2) else cnt v✝ (el a n) * wick n a (drop v✝ (el a n)) (t / 2);  t : ℕ  ⊢ (if n + 1 = 0 then v else rest (n + 1 - 1) a (if t % 2 = 0 then v else drop v (el a (n + 1 - 1))) (t / 2)) = … -/ simp
    simp only [e1, e2]
    --> ⊢ … = ∑ x ∈ range (2 ^ (n + 1)), ↑(if x % 2 = 0 then wick n a v (x / 2) else cnt v (el a n) * wick n a (drop v (el a n)) (x / 2)) * Q 0 (b + MS (rest n a (if x % 2 = 0 then v else drop v (el a n)) (x / 2))) 0 (MS (rest n a (if x % 2 = 0 then u else drop u (el a n)) (x / 2)) + d)
    rw [pow_succ, sum_divmod _ _ fun t z => ((if z = 0 then wick n a v t else
        cnt v (el a n) * wick n a (drop v (el a n)) t : ℕ) : ℝ) *
        Q 0 (b + MS (rest n a (if z = 0 then v else drop v (el a n)) t)) 0
          (MS (rest n a (if z = 0 then u else drop u (el a n)) t) + d)]
    --> ⊢ … = ∑ p ∈ range (2 ^ n), ∑ e ∈ range 2, ↑(if e = 0 then wick n a v p else cnt v (el a n) * wick n a (drop v (el a n)) p) * Q 0 (b + MS (rest n a (if e = 0 then v else drop v (el a n)) p)) 0 (MS (rest n a (if e = 0 then u else drop u (el a n)) p) + d)
    simp only [sum_range_succ _ 1, sum_range_one, if_true, one_ne_zero, if_false, sum_add_distrib,
      Nat.cast_mul, mul_assoc, ← mul_sum]
    --> ⊢ … = ∑ x ∈ range (2 ^ n), ↑(wick n a v x) * Q 0 (b + MS (rest n a v x)) 0 (MS (rest n a u x) + d) + ↑(cnt v (el a n)) * ∑ i ∈ range (2 ^ n), ↑(wick n a (drop v (el a n)) i) * Q 0 (b + MS (rest n a (drop v (el a n)) i)) 0 (MS (rest n a (drop u (el a n)) i) + d)
    rw [lst_succ, Multiset.map_cons, hQ.move, count_MS hF hL hv hx,
      ← ih u v (el a n ::ₘ γ) hu hv (by simp [h]), Multiset.map_cons, Multiset.cons_add]
    --> ⊢ Q (Multiset.map pt (lst n (el a))) b (MS v) (pt (el a n) ::ₘ (Multiset.map pt γ + d)) + ↑(cnt v (el a n)) * Q (Multiset.map pt (lst n (el a))) b ((MS v).erase (pt (el a n))) (Multiset.map pt γ + d) = Q (Multiset.map pt (lst n (el a))) b (MS v) (pt (el a n) ::ₘ (Multiset.map pt γ + d)) + …
    by_cases hc : el a n ∈ ms v
    --> hc : el a n ∈ ms v
    · have v1 := drop_ok hF hv hc
      --> v1 : badCons v (el a n) (drop v (el a n)) = 0
      rw [← ih _ _ γ u1 (of_badCons v1).2.1 ((Multiset.cons_inj_right _).1 (u2.symm.trans h)), MS_cons v1,
        Multiset.erase_cons_head]
    --> hc : el a n ∉ ms v
    · simp [cnt_eq, hc]

lemma pairs_nonneg : 0 ≤ ∑ i ∈ range nP,
    pairValue i * Q (MS (four i 0)) (MS (four i 1)) (MS (four i 2)) (MS (four i 3)) := by
  refine (sum_nonneg fun f hf => family_nonneg hF hQ (mem_range.1 hf)).trans_eq ?_
  --> ⊢ ∑ i ∈ range nF, ∑ r ∈ range (rows i), ∑ c ∈ range (cols i r), ∑ k ∈ range (order i), Y i r c k * form Q i (MS (wordA i r 0)) (MS (wordB i r 0)) (MS (colA i c k)) (MS (colB i c k)) = …
  rw [sum_congr rfl fun f hf => sum_congr rfl fun r hr => sum_congr rfl fun c _ => sum_congr rfl fun k _ => by
    --> f : ℕ;  hf : f ∈ range nF;  r : ℕ;  hr : r ∈ range (rows f);  c : ℕ;  x✝¹ : c ∈ range (cols f r)
    --> k : ℕ;  x✝ : k ∈ range (order f)
    --> ⊢ Y f r c k * form Q f (MS (wordA f r 0)) (MS (wordB f r 0)) (MS (colA f c k)) (MS (colB f c k)) = ?m.145 f r c k
    rw [form_parts hF hL (mem_range.1 hf) (mem_range.1 hr), mul_sum]]
  --> ⊢ ∑ f ∈ range nF, ∑ r ∈ range (rows f), ∑ c ∈ range (cols f r), ∑ k ∈ range (order f), ∑ i ∈ range (parts f (wordA f r 0) (wordB f r 0)), Y f r c k * (partC f (wordA f r 0) (wordB f r 0) i * Q (MS (partA f (wordA f r 0) (wordB f r 0) i)) (MS (partB f (wordA f r 0) (wordB f r 0) i)) (MS (colA f c k)) (MS (colB f c k))) = …
  simp only [sum_sigma']
  facts
  --> fCoord : ∀ s < nS, ∀ k < dim, coord s k ≤ 2 * R
  --> fCode : ∀ s < nS, ∑ k ∈ range dim, coord s k * stride k = s
  --> fAxis : ∀ g < nG, ∀ k < dim, axis g k < dim ∧ unaxis g (axis g k) = k
  --> fRot : ∀ g < nG, ∀ s < nS, ∀ k < dim, rot g s < nS ∧ coord (rot g s) k = if Numerics.flip g k = 0 then coord s (axis g k) else 2 * R - coord s (axis g k)
  --> fMinus : ∀ s < nS, ∀ t < nS, ∀ k < dim, nS ≤ minus s t ∨ coord (minus s t) k + coord t k = coord s k + R
  --> fStep : ∀ s < nS, ∀ e < dim + dim, ∀ k < dim, nS ≤ step s e ∨ (coord (step s e) k + if e = dim + k then 1 else 0) = coord s k + if e = k then 1 else 0
  --> fEmpty : size 0 = 0;  fDrop : ∀ a < nM, ∀ p < size a, badCons a (el a p) (drop a (el a p)) = 0
  --> fMult : ∀ f < nF, ∀ g < order f, mult g 0 = g ∧ ∀ k < order f, mult g k < order f ∧ ∀ l < k, mult g k ≠ mult g l
  --> fTurn : ∀ f < nF, f = 0 ∨ ∀ r < rows f, ∀ g < order f, ∀ k < order f, badTurn g (wordA f r k) (wordA f r (mult g k)) = 0 ∧ badTurn g (wordB f r k) (wordB f r (mult g k)) = 0
  --> fHam : ∀ f < nF, ∀ r < rows f, kind f = 0 ∨ badHam (wordA f r 0) (wordB f r 0) = 0 ∧ badHam (wordB f r 0) (wordA f r 0) = 0
  --> fPairAt : ∀ f < nF, ∀ r < rows f, ∀ c < cols f r, ∀ k < order f, ∀ j < parts f (wordA f r 0) (wordB f r 0), pairAt f r j c k < nP ∧ pF (pairAt f r j c k) = f ∧ pR (pairAt f r j c k) = r ∧ pJ (pairAt f r j c k) = j ∧ pC (pairAt f r j c k) = c ∧ pK (pairAt f r j c k) = k
  --> fPair : ∀ i < nP, pF i < nF ∧ pR i < rows (pF i) ∧ pC i < cols (pF i) (pR i) ∧ pK i < order (pF i) ∧ pJ i < parts (pF i) (wordA (pF i) (pR i) 0) (wordB (pF i) (pR i) 0) ∧ pairAt (pF i) (pR i) (pJ i) (pC i) (pK i) = i ∧ four i 0 < nM ∧ four i 2 < nM
  --> fTerm : ∀ i < nP, ∀ t < 2 ^ size (four i 0), times i t = 0 ∨ badTerm i t (position i t) = 0
  --> fCount : (∑ i ∈ range nP, ∑ t ∈ range (2 ^ size (four i 0)), if times i t ≠ 0 then 1 else 0) = nT
  --> fMoment : ∀ q < nT, momentAt q < nW ∧ start (momentAt q) ≤ q ∧ q < start (momentAt q) + span (momentAt q)
  --> fSpan : ∀ w < nW, start w + span w ≤ nT ∧ degree w < top;  fTop : 2 < top ∧ pile 0 = 0 ∧ kind 0 = 1
  --> fPile : ∀ k < top, badCons (pile (k + 1)) origin (pile k) = 0 ∧ badMatch (symmetry (pile k) (pile k)) (pile k) 0 (pile k) 0 (pileW k) = 0
  --> fHop : ∀ e < dim + dim, badCons (put 0 (step origin e)) (step origin e) 0 = 0 ∧ badMatch (symmetry (put 0 (step origin e)) (pile 1)) (put 0 (step origin e)) 0 (pile 1) 0 (hopW e) = 0
  --> fBox : ∀ w < nW, boxAt w = 0 ∨ 0 ≤ boxWeight (boxAt w) ∧ boxSet (boxAt w) < nM ∧ size (boxSet (boxAt w)) < top ∧ badMatch (symmetry (boxSet (boxAt w)) (boxSet (boxAt w))) (boxSet (boxAt w)) 0 (boxSet (boxAt w)) 0 w = 0
  --> fSlot : ∀ f < nF, ∀ b < blocks f, ∀ r < rows f, ∀ g < order f, slot f b r g < sizeZ f b
  --> fPsd : ∀ f < nF, ∀ b < blocks f, psd (sizeZ f b) fun i j => Z f b i j
  --> fCap : ∀ k < top, leftover k ≤ cap k  ⊢ (long)
  symm
  refine sum_nbij' (fun i => ⟨pF i, pR i, pC i, pK i, pJ i⟩)
    (fun x => pairAt x.1 x.2.1 x.2.2.2.2 x.2.2.1 x.2.2.2.1) ?_ ?_ ?_ ?_ ?_
  --> ⊢ ∀ a ∈ range nP, ⟨pF a, ⟨pR a, ⟨pC a, ⟨pK a, pJ a⟩⟩⟩⟩ ∈ (range nF).sigma fun a => (range (rows a)).sigma fun a_2 => (range (cols a a_2)).sigma fun a_3 => (range (order a)).sigma fun a_4 => range (parts a (wordA a a_2 0) (wordB a a_2 0))
  · intro i hi
    --> i : ℕ;  hi : i ∈ range nP
    --> ⊢ ⟨pF i, ⟨pR i, ⟨pC i, ⟨pK i, pJ i⟩⟩⟩⟩ ∈ (range nF).sigma fun a => (range (rows a)).sigma fun a_1 => (range (cols a a_1)).sigma fun a_2 => (range (order a)).sigma fun a_3 => range (parts a (wordA a a_1 0) (wordB a a_1 0))
    obtain ⟨a, b, c, d, e, -⟩ := fPair i (mem_range.1 hi)
    --> hQ : Mom hopT U mu Q e✝;  a : pF i < nF;  b : pR i < rows (pF i);  c : pC i < cols (pF i) (pR i)
    --> d : pK i < order (pF i);  e : pJ i < parts (pF i) (wordA (pF i) (pR i) 0) (wordB (pF i) (pR i) 0)
    simp only [mem_sigma, mem_range]; /-> ⊢ pF i < nF ∧ pR i < rows (pF i) ∧ pC i < cols (pF i) (pR i) ∧ pK i < order (pF i) ∧ pJ i < parts (pF i) (wordA (pF i) (pR i) 0) (wordB (pF i) (pR i) 0) -/ exact ⟨a, b, c, d, e⟩
  --> ⊢ ∀ a ∈ (range nF).sigma fun a => (range (rows a)).sigma fun a_1 => (range (cols a a_1)).sigma fun a_2 => (range (order a)).sigma fun a_3 => range (parts a (wordA a a_1 0) (wordB a a_1 0)), pairAt a.fst a.snd.fst a.snd.snd.snd.snd a.snd.snd.fst a.snd.snd.snd.fst ∈ range nP
  · rintro ⟨f, r, c, k, j⟩ h
    --> f r c k j : ℕ
    --> h : ⟨f, ⟨r, ⟨c, ⟨k, j⟩⟩⟩⟩ ∈ (range nF).sigma fun a => (range (rows a)).sigma fun a_1 => (range (cols a a_1)).sigma fun a_2 => (range (order a)).sigma fun a_3 => range (parts a (wordA a a_1 0) (wordB a a_1 0))
    --> ⊢ pairAt ⟨f, ⟨r, ⟨c, ⟨k, j⟩⟩⟩⟩.fst ⟨f, ⟨r, ⟨c, ⟨k, j⟩⟩⟩⟩.snd.fst ⟨f, ⟨r, ⟨c, ⟨k, j⟩⟩⟩⟩.snd.snd.snd.snd ⟨f, ⟨r, ⟨c, ⟨k, j⟩⟩⟩⟩.snd.snd.fst ⟨f, ⟨r, ⟨c, ⟨k, j⟩⟩⟩⟩.snd.snd.snd.fst ∈ range nP
    simp only [mem_sigma, mem_range] at h ⊢
    --> h : f < nF ∧ r < rows f ∧ c < cols f r ∧ k < order f ∧ j < parts f (wordA f r 0) (wordB f r 0)
    --> ⊢ pairAt f r j c k < nP
    exact (fPairAt f h.1 r h.2.1 c h.2.2.1 k h.2.2.2.1 j h.2.2.2.2).1
  --> ⊢ ∀ a ∈ range nP, pairAt ⟨pF a, ⟨pR a, ⟨pC a, ⟨pK a, pJ a⟩⟩⟩⟩.fst ⟨pF a, ⟨pR a, ⟨pC a, ⟨pK a, pJ a⟩⟩⟩⟩.snd.fst ⟨pF a, ⟨pR a, ⟨pC a, ⟨pK a, pJ a⟩⟩⟩⟩.snd.snd.snd.snd ⟨pF a, ⟨pR a, ⟨pC a, ⟨pK a, pJ a⟩⟩⟩⟩.snd.snd.fst ⟨pF a, ⟨pR a, ⟨pC a, ⟨pK a, pJ a⟩⟩⟩⟩.snd.snd.snd.fst = a
  · exact fun i hi => (fPair i (mem_range.1 hi)).2.2.2.2.2.1
  · rintro ⟨f, r, c, k, j⟩ h
    --> f r c k j : ℕ
    --> h : ⟨f, ⟨r, ⟨c, ⟨k, j⟩⟩⟩⟩ ∈ (range nF).sigma fun a => (range (rows a)).sigma fun a_1 => (range (cols a a_1)).sigma fun a_2 => (range (order a)).sigma fun a_3 => range (parts a (wordA a a_1 0) (wordB a a_1 0))
    --> ⊢ (long)
    simp only [mem_sigma, mem_range] at h
    --> h : f < nF ∧ r < rows f ∧ c < cols f r ∧ k < order f ∧ j < parts f (wordA f r 0) (wordB f r 0)
    --> ⊢ (long)
    obtain ⟨-, a, b, c, d, e⟩ := fPairAt f h.1 r h.2.1 c h.2.2.1 k h.2.2.2.1 j h.2.2.2.2
    --> hQ : Mom hopT U mu Q e✝
    --> h : f < nF ∧ r < rows f ∧ c✝ < cols f r ∧ k < order f ∧ j < parts f (wordA f r 0) (wordB f r 0)
    --> a : pF (pairAt f r j c✝ k) = f;  b : pR (pairAt f r j c✝ k) = r;  c : pJ (pairAt f r j c✝ k) = j
    --> d : pC (pairAt f r j c✝ k) = c✝;  e : pK (pairAt f r j c✝ k) = k  ⊢ (long)
    dsimp only; /-> ⊢ ⟨pF (pairAt f r j c✝ k), ⟨pR (pairAt f r j c✝ k), ⟨pC (pairAt f r j c✝ k), ⟨pK (pairAt f r j c✝ k), pJ (pairAt f r j c✝ k)⟩⟩⟩⟩ = ⟨f, ⟨r, ⟨c✝, ⟨k, j⟩⟩⟩⟩ -/ rw [a, b, c, d, e]
  · intro i _
    --> i : ℕ;  a✝ : i ∈ range nP  ⊢ (long)
    simp only [pairValue, four, if_true, one_ne_zero, if_false, OfNat.ofNat_ne_zero, OfNat.ofNat_ne_one,
      show ¬(3 : ℕ) = 2 by decide, mul_assoc]

lemma total_nonneg : 0 ≤ ∑ w ∈ range nW, total w * mom Q w := by
  refine (pairs_nonneg hF hL hQ).trans_eq ?_
  --> ⊢ ∑ i ∈ range nP, pairValue i * Q (MS (four i 0)) (MS (four i 1)) (MS (four i 2)) (MS (four i 3)) = ∑ w ∈ range nW, total w * mom Q w
  facts
  --> fCoord : ∀ s < nS, ∀ k < dim, coord s k ≤ 2 * R
  --> fCode : ∀ s < nS, ∑ k ∈ range dim, coord s k * stride k = s
  --> fAxis : ∀ g < nG, ∀ k < dim, axis g k < dim ∧ unaxis g (axis g k) = k
  --> fRot : ∀ g < nG, ∀ s < nS, ∀ k < dim, rot g s < nS ∧ coord (rot g s) k = if Numerics.flip g k = 0 then coord s (axis g k) else 2 * R - coord s (axis g k)
  --> fMinus : ∀ s < nS, ∀ t < nS, ∀ k < dim, nS ≤ minus s t ∨ coord (minus s t) k + coord t k = coord s k + R
  --> fStep : ∀ s < nS, ∀ e < dim + dim, ∀ k < dim, nS ≤ step s e ∨ (coord (step s e) k + if e = dim + k then 1 else 0) = coord s k + if e = k then 1 else 0
  --> fEmpty : size 0 = 0;  fDrop : ∀ a < nM, ∀ p < size a, badCons a (el a p) (drop a (el a p)) = 0
  --> fMult : ∀ f < nF, ∀ g < order f, mult g 0 = g ∧ ∀ k < order f, mult g k < order f ∧ ∀ l < k, mult g k ≠ mult g l
  --> fTurn : ∀ f < nF, f = 0 ∨ ∀ r < rows f, ∀ g < order f, ∀ k < order f, badTurn g (wordA f r k) (wordA f r (mult g k)) = 0 ∧ badTurn g (wordB f r k) (wordB f r (mult g k)) = 0
  --> fHam : ∀ f < nF, ∀ r < rows f, kind f = 0 ∨ badHam (wordA f r 0) (wordB f r 0) = 0 ∧ badHam (wordB f r 0) (wordA f r 0) = 0
  --> fPairAt : ∀ f < nF, ∀ r < rows f, ∀ c < cols f r, ∀ k < order f, ∀ j < parts f (wordA f r 0) (wordB f r 0), pairAt f r j c k < nP ∧ pF (pairAt f r j c k) = f ∧ pR (pairAt f r j c k) = r ∧ pJ (pairAt f r j c k) = j ∧ pC (pairAt f r j c k) = c ∧ pK (pairAt f r j c k) = k
  --> fPair : ∀ i < nP, pF i < nF ∧ pR i < rows (pF i) ∧ pC i < cols (pF i) (pR i) ∧ pK i < order (pF i) ∧ pJ i < parts (pF i) (wordA (pF i) (pR i) 0) (wordB (pF i) (pR i) 0) ∧ pairAt (pF i) (pR i) (pJ i) (pC i) (pK i) = i ∧ four i 0 < nM ∧ four i 2 < nM
  --> fTerm : ∀ i < nP, ∀ t < 2 ^ size (four i 0), times i t = 0 ∨ badTerm i t (position i t) = 0
  --> fCount : (∑ i ∈ range nP, ∑ t ∈ range (2 ^ size (four i 0)), if times i t ≠ 0 then 1 else 0) = nT
  --> fMoment : ∀ q < nT, momentAt q < nW ∧ start (momentAt q) ≤ q ∧ q < start (momentAt q) + span (momentAt q)
  --> fSpan : ∀ w < nW, start w + span w ≤ nT ∧ degree w < top;  fTop : 2 < top ∧ pile 0 = 0 ∧ kind 0 = 1
  --> fPile : ∀ k < top, badCons (pile (k + 1)) origin (pile k) = 0 ∧ badMatch (symmetry (pile k) (pile k)) (pile k) 0 (pile k) 0 (pileW k) = 0
  --> fHop : ∀ e < dim + dim, badCons (put 0 (step origin e)) (step origin e) 0 = 0 ∧ badMatch (symmetry (put 0 (step origin e)) (pile 1)) (put 0 (step origin e)) 0 (pile 1) 0 (hopW e) = 0
  --> fBox : ∀ w < nW, boxAt w = 0 ∨ 0 ≤ boxWeight (boxAt w) ∧ boxSet (boxAt w) < nM ∧ size (boxSet (boxAt w)) < top ∧ badMatch (symmetry (boxSet (boxAt w)) (boxSet (boxAt w))) (boxSet (boxAt w)) 0 (boxSet (boxAt w)) 0 w = 0
  --> fSlot : ∀ f < nF, ∀ b < blocks f, ∀ r < rows f, ∀ g < order f, slot f b r g < sizeZ f b
  --> fPsd : ∀ f < nF, ∀ b < blocks f, psd (sizeZ f b) fun i j => Z f b i j
  --> fCap : ∀ k < top, leftover k ≤ cap k
  let s := ((range nP).sigma fun i => range (2 ^ size (four i 0))).filter fun x => times x.1 x.2 ≠ 0
  have hs : ∀ x ∈ s, (position x.1 x.2 < nT ∧ pairIn (position x.1 x.2) = x.1 ∧ maskAt (position x.1 x.2) = x.2) ∧
      Q 0 (MS (four x.1 1) + MS (left x.1 x.2)) 0 (MS (right x.1 x.2) + MS (four x.1 3)) =
        mom Q (momentAt (position x.1 x.2)) := by
    intro x hx
    --> x : (_ : ℕ) × ℕ;  hx : x ∈ s
    simp only [s, mem_filter, mem_sigma, mem_range] at hx
    --> hx : (x.fst < nP ∧ x.snd < 2 ^ size (four x.fst 0)) ∧ times x.fst x.snd ≠ 0
    have := (fTerm x.1 hx.1.1 x.2 hx.1.2).resolve_left hx.2
    --> this : badTerm x.fst x.snd (position x.fst x.snd) = 0
    rw [badTerm, Nat.add_eq_zero_iff] at this
    --> this : (if position x.fst x.snd < nT ∧ pairIn (position x.fst x.snd) = x.fst ∧ maskAt (position x.fst x.snd) = x.snd then 0 else 1) = 0 ∧ badMatch (symmetryAt (position x.fst x.snd)) (four x.fst 1) (left x.fst x.snd) (right x.fst x.snd) (four x.fst 3) (momentAt (position x.fst x.snd)) = 0
    exact ⟨by_contra fun h => one_ne_zero ((if_neg h).symm.trans this.1), (of_badMatch hF hQ this.2).2⟩
  have hinj : Set.InjOn (fun x : (_ : ℕ) × ℕ => position x.1 x.2) s := by
    intro x hx y hy (e : position _ _ = position _ _)
    --> hQ : Mom hopT U mu Q e✝;  x : (_ : ℕ) × ℕ;  hx : x ∈ ↑s;  y : (_ : ℕ) × ℕ;  hy : y ∈ ↑s
    --> e : position x.fst x.snd = position y.fst y.snd  ⊢ x = y
    have h1 := (hs x hx).1.2
    --> h1 : pairIn (position x.fst x.snd) = x.fst ∧ maskAt (position x.fst x.snd) = x.snd
    have h2 := (hs y hy).1.2
    --> h2 : pairIn (position y.fst y.snd) = y.fst ∧ maskAt (position y.fst y.snd) = y.snd
    rw [e] at h1
    --> h1 : pairIn (position y.fst y.snd) = x.fst ∧ maskAt (position y.fst y.snd) = x.snd
    exact Sigma.ext (h1.1.symm.trans h2.1) (heq_of_eq (h1.2.symm.trans h2.2))
  --> hinj : Set.InjOn (fun x => position x.fst x.snd) ↑s
  have him : s.image (fun x => position x.1 x.2) = range nT := by
    refine eq_of_subset_of_card_le (image_subset_iff.2 fun x hx => mem_range.2 (hs x hx).1.1) ?_
    --> ⊢ #(range nT) ≤ #(image (fun x => position x.fst x.snd) s)
    rw [card_image_of_injOn hinj, card_range, card_filter, sum_sigma]
    --> ⊢ nT ≤ ∑ a ∈ range nP, ∑ s ∈ range (2 ^ size (four a 0)), if times ⟨a, s⟩.fst ⟨a, s⟩.snd ≠ 0 then 1 else 0
    exact fCount.ge
  calc _ = ∑ x ∈ s, pairValue x.1 * times x.1 x.2 *
          Q 0 (MS (four x.1 1) + MS (left x.1 x.2)) 0 (MS (right x.1 x.2) + MS (four x.1 3)) := by
        rw [sum_filter_of_ne (p := fun x : (_ : ℕ) × ℕ => times x.1 x.2 ≠ 0) fun x _ h e => h (by rw [e, Nat.cast_zero, mul_zero, zero_mul]), sum_sigma]
        --> ⊢ … = ∑ a ∈ range nP, ∑ s ∈ range (2 ^ size (four a 0)), pairValue ⟨a, s⟩.fst * ↑(times ⟨a, s⟩.fst ⟨a, s⟩.snd) * Q 0 (MS (four ⟨a, s⟩.fst 1) + MS (left ⟨a, s⟩.fst ⟨a, s⟩.snd)) 0 (MS (right ⟨a, s⟩.fst ⟨a, s⟩.snd) + MS (four ⟨a, s⟩.fst 3))
        refine sum_congr rfl fun i hi => ?_
        --> i : ℕ;  hi : i ∈ range nP
        --> ⊢ … = ∑ s ∈ range (2 ^ size (four i 0)), pairValue ⟨i, s⟩.fst * ↑(times ⟨i, s⟩.fst ⟨i, s⟩.snd) * Q 0 (MS (four ⟨i, s⟩.fst 1) + MS (left ⟨i, s⟩.fst ⟨i, s⟩.snd)) 0 (MS (right ⟨i, s⟩.fst ⟨i, s⟩.snd) + MS (four ⟨i, s⟩.fst 3))
        have h := (fPair i (mem_range.1 hi)).2.2.2.2.2.2
        --> h : four i 0 < nM ∧ four i 2 < nM
        have := wick_eq hF hL hQ (four i 0) (size (four i 0)) (MS (four i 1)) (MS (four i 3)) _ _ 0 h.1 h.2
          (add_zero _).symm
        --> this : Q (Multiset.map pt (lst (size (four i 0)) (el (four i 0)))) (MS (four i 1)) (MS (four i 2)) (Multiset.map pt 0 + MS (four i 3)) = ∑ t ∈ range (2 ^ size (four i 0)), ↑(wick (size (four i 0)) (four i 0) (four i 2) t) * Q 0 (MS (four i 1) + MS (rest (size (four i 0)) (four i 0) (four i 2) t)) 0 (MS (rest (size (four i 0)) (four i 0) (four i 0) t) + MS (four i 3))
        rw [Multiset.map_zero, zero_add, ← ms, ← MS] at this
        --> this : Q (MS (four i 0)) (MS (four i 1)) (MS (four i 2)) (MS (four i 3)) = …
        simp only [this, mul_sum, mul_assoc, times, Numerics.left, Numerics.right]
    _ = ∑ q ∈ range nT, pairValue (pairIn q) * times (pairIn q) (maskAt q) * mom Q (momentAt q) := by
        rw [← him, sum_image hinj]
        --> ⊢ … = ∑ x ∈ s, pairValue (pairIn (position x.fst x.snd)) * ↑(times (pairIn (position x.fst x.snd)) (maskAt (position x.fst x.snd))) * mom Q (momentAt (position x.fst x.snd))
        exact sum_congr rfl fun x hx => by rw [(hs x hx).1.2.1, (hs x hx).1.2.2, (hs x hx).2]
    _ = _ := by
        rw [← sum_fiberwise_of_maps_to (t := range nW) (g := momentAt)
          fun q hq => mem_range.2 (fMoment q (mem_range.1 hq)).1]
        --> ⊢ ∑ j ∈ range nW, ∑ i ∈ range nT with momentAt i = j, pairValue (pairIn i) * ↑(times (pairIn i) (maskAt i)) * mom Q (momentAt i) = ∑ w ∈ range nW, total w * mom Q w
        refine sum_congr rfl fun w hw => ?_
        --> w : ℕ;  hw : w ∈ range nW  ⊢ ∑ i ∈ range nT with momentAt i = w, … = total w * mom Q w
        have := sum_Ico_eq_sum_range (fun q => if momentAt q = w then
          pairValue (pairIn q) * (times (pairIn q) (maskAt q) : ℝ) else 0) (start w) (start w + span w)
        --> this : (∑ k ∈ Ico (start w) (start w + span w), if momentAt k = w then pairValue (pairIn k) * ↑(times (pairIn k) (maskAt k)) else 0) = ∑ k ∈ range (start w + span w - start w), if momentAt (start w + k) = w then pairValue (pairIn (start w + k)) * ↑(times (pairIn (start w + k)) (maskAt (start w + k))) else 0
        rw [Nat.add_sub_cancel_left] at this
        --> this : … = ∑ k ∈ range (span w), …
        rw [total, ← this, ← sum_filter, sum_mul]
        --> ⊢ … = ∑ i ∈ Ico (start w) (start w + span w) with momentAt i = w, pairValue (pairIn i) * ↑(times (pairIn i) (maskAt i)) * mom Q w
        refine sum_congr ?_ fun q hq => by rw [(mem_filter.1 hq).2]
        --> ⊢ {i ∈ range nT | momentAt i = w} = {a ∈ Ico (start w) (start w + span w) | momentAt a = w}
        ext q
        --> q : ℕ
        --> ⊢ q ∈ {i ∈ range nT | momentAt i = w} ↔ q ∈ {a ∈ Ico (start w) (start w + span w) | momentAt a = w}
        simp only [mem_filter, mem_range, mem_Ico]
        --> ⊢ q < nT ∧ momentAt q = w ↔ (start w ≤ q ∧ q < start w + span w) ∧ momentAt q = w
        exact and_congr_left fun e => ⟨fun h => e ▸ (fMoment q h).2,
          fun h => h.2.trans_le (fSpan w (mem_range.1 hw)).1⟩

theorem certificate : bound ≤ e + mu * rho := by
  have h0 := total_nonneg hF hL hQ
  --> h0 : 0 ≤ ∑ w ∈ range nW, total w * mom Q w
  have hst : ∀ n k, stirling n k = n.stirlingSecond k := by
    intro n; induction n with
    --> ⊢ ∀ (k : ℕ), stirling 0 k = Nat.stirlingSecond 0 k
    | zero => intro k; rw [stirling]; /-> k : ℕ  ⊢ (if 0 = 0 then if k = 0 then 1 else 0 else if k = 0 then 0 else k * stirling (0 - 1) k + stirling (0 - 1) (k - 1)) = Nat.stirlingSecond 0 k -/ cases k <;> simp
    --> n : ℕ;  ih : ∀ (k : ℕ), stirling n k = n.stirlingSecond k
    --> ⊢ ∀ (k : ℕ), stirling (n + 1) k = (n + 1).stirlingSecond k
    | succ n ih => intro k; rw [stirling]; /-> k : ℕ  ⊢ (if n + 1 = 0 then if k = 0 then 1 else 0 else if k = 0 then 0 else k * stirling (n + 1 - 1) k + stirling (n + 1 - 1) (k - 1)) = (n + 1).stirlingSecond k -/ cases k <;> simp [ih, Nat.stirlingSecond_succ_succ]
  facts
  --> fCoord : ∀ s < nS, ∀ k < dim, coord s k ≤ 2 * R
  --> fCode : ∀ s < nS, ∑ k ∈ range dim, coord s k * stride k = s
  --> fAxis : ∀ g < nG, ∀ k < dim, axis g k < dim ∧ unaxis g (axis g k) = k
  --> fRot : ∀ g < nG, ∀ s < nS, ∀ k < dim, rot g s < nS ∧ coord (rot g s) k = if Numerics.flip g k = 0 then coord s (axis g k) else 2 * R - coord s (axis g k)
  --> fMinus : ∀ s < nS, ∀ t < nS, ∀ k < dim, nS ≤ minus s t ∨ coord (minus s t) k + coord t k = coord s k + R
  --> fStep : ∀ s < nS, ∀ e < dim + dim, ∀ k < dim, nS ≤ step s e ∨ (coord (step s e) k + if e = dim + k then 1 else 0) = coord s k + if e = k then 1 else 0
  --> fEmpty : size 0 = 0;  fDrop : ∀ a < nM, ∀ p < size a, badCons a (el a p) (drop a (el a p)) = 0
  --> fMult : ∀ f < nF, ∀ g < order f, mult g 0 = g ∧ ∀ k < order f, mult g k < order f ∧ ∀ l < k, mult g k ≠ mult g l
  --> fTurn : ∀ f < nF, f = 0 ∨ ∀ r < rows f, ∀ g < order f, ∀ k < order f, badTurn g (wordA f r k) (wordA f r (mult g k)) = 0 ∧ badTurn g (wordB f r k) (wordB f r (mult g k)) = 0
  --> fHam : ∀ f < nF, ∀ r < rows f, kind f = 0 ∨ badHam (wordA f r 0) (wordB f r 0) = 0 ∧ badHam (wordB f r 0) (wordA f r 0) = 0
  --> fPairAt : ∀ f < nF, ∀ r < rows f, ∀ c < cols f r, ∀ k < order f, ∀ j < parts f (wordA f r 0) (wordB f r 0), pairAt f r j c k < nP ∧ pF (pairAt f r j c k) = f ∧ pR (pairAt f r j c k) = r ∧ pJ (pairAt f r j c k) = j ∧ pC (pairAt f r j c k) = c ∧ pK (pairAt f r j c k) = k
  --> fPair : ∀ i < nP, pF i < nF ∧ pR i < rows (pF i) ∧ pC i < cols (pF i) (pR i) ∧ pK i < order (pF i) ∧ pJ i < parts (pF i) (wordA (pF i) (pR i) 0) (wordB (pF i) (pR i) 0) ∧ pairAt (pF i) (pR i) (pJ i) (pC i) (pK i) = i ∧ four i 0 < nM ∧ four i 2 < nM
  --> fTerm : ∀ i < nP, ∀ t < 2 ^ size (four i 0), times i t = 0 ∨ badTerm i t (position i t) = 0
  --> fCount : (∑ i ∈ range nP, ∑ t ∈ range (2 ^ size (four i 0)), if times i t ≠ 0 then 1 else 0) = nT
  --> fMoment : ∀ q < nT, momentAt q < nW ∧ start (momentAt q) ≤ q ∧ q < start (momentAt q) + span (momentAt q)
  --> fSpan : ∀ w < nW, start w + span w ≤ nT ∧ degree w < top;  fTop : 2 < top ∧ pile 0 = 0 ∧ kind 0 = 1
  --> fPile : ∀ k < top, badCons (pile (k + 1)) origin (pile k) = 0 ∧ badMatch (symmetry (pile k) (pile k)) (pile k) 0 (pile k) 0 (pileW k) = 0
  --> fHop : ∀ e < dim + dim, badCons (put 0 (step origin e)) (step origin e) 0 = 0 ∧ badMatch (symmetry (put 0 (step origin e)) (pile 1)) (put 0 (step origin e)) 0 (pile 1) 0 (hopW e) = 0
  --> fBox : ∀ w < nW, boxAt w = 0 ∨ 0 ≤ boxWeight (boxAt w) ∧ boxSet (boxAt w) < nM ∧ size (boxSet (boxAt w)) < top ∧ badMatch (symmetry (boxSet (boxAt w)) (boxSet (boxAt w))) (boxSet (boxAt w)) 0 (boxSet (boxAt w)) 0 w = 0
  --> fSlot : ∀ f < nF, ∀ b < blocks f, ∀ r < rows f, ∀ g < order f, slot f b r g < sizeZ f b
  --> fPsd : ∀ f < nF, ∀ b < blocks f, psd (sizeZ f b) fun i j => Z f b i j
  --> fCap : ∀ k < top, leftover k ≤ cap k
  obtain ⟨o, ho⟩ : ∃ o : St L, pt origin = o := ⟨_, rfl⟩
  have hp : ∀ k < top, MS (pile k) = Multiset.replicate k o := by
    intro k; induction k with
    --> ⊢ 0 < top → MS (pile 0) = Multiset.replicate 0 o
    | zero => intro _; rw [fTop.2.1, MS_zero hF]; /-> a✝ : 0 < top  ⊢ 0 = Multiset.replicate 0 o -/ rfl
    | succ k ih =>
      --> k : ℕ;  ih : k < top → MS (pile k) = Multiset.replicate k o
      --> ⊢ k + 1 < top → MS (pile (k + 1)) = Multiset.replicate (k + 1) o
      intro hk
      --> hk : k + 1 < top
      have hk := Nat.lt_of_succ_lt hk
      --> hk : k < top
      rw [MS_cons (fPile k hk).1, ih hk, ho, Multiset.replicate_succ]
  have pick : ∀ {v : ℕ} {y : ℝ} (c : ℝ), v < nW ∧ y = mom Q v →
      ∑ w ∈ range nW, (if w = v then c else 0) * mom Q w = c * y := by
    intro v y c h
    --> v : ℕ;  y c : ℝ;  h : v < nW ∧ y = mom Q v
    simp only [ite_mul, zero_mul, sum_ite_eq', mem_range, h.1, h.2, if_true]
  have hpile : ∀ k < top, ∀ c : ℝ, ∑ w ∈ range nW, (if w = pileW k then c else 0) * mom Q w =
      c * Q 0 (.replicate k o) 0 (.replicate k o) := by
    intro k hk c
    --> k : ℕ;  hk : k < top;  c : ℝ
    rw [pick c (of_badMatch hF hQ (fPile k hk).2), MS_zero hF, add_zero, hp k hk]
  have t2 := fTop.1
  --> t2 : 2 < top
  have t1 : 1 < top := Nat.lt_of_succ_lt t2
  have t0 : 0 < top := Nat.lt_of_succ_lt t1
  have hE : ∑ w ∈ range nW, energyAt w * mom Q w = e := by
    simp only [energyAt, sub_mul, sum_sub_distrib, hpile 2 t2, hpile 1 t1, sum_mul]
    --> ⊢ U / 2 * Q 0 (Multiset.replicate 2 o) 0 (Multiset.replicate 2 o) - mu * Q 0 (Multiset.replicate 1 o) 0 (Multiset.replicate 1 o) - ∑ x ∈ range nW, ∑ i ∈ range (dim + dim), (if x = hopW i then 1 else 0) * mom Q x = e
    rw [hQ.energy o, Multiset.replicate_one, sum_comm]
    --> ⊢ … - mu * Q 0 {o} 0 {o} - ∑ y ∈ range (dim + dim), ∑ x ∈ range nW, (if x = hopW y then 1 else 0) * mom Q x = U / 2 * Q 0 (Multiset.replicate 2 o) 0 (Multiset.replicate 2 o) - mu * Q 0 {o} 0 {o} - ∑ y, hopT o y * Q 0 {y} 0 {o}
    refine congrArg _ ?_
    --> ⊢ … = ∑ y, hopT o y * Q 0 {y} 0 {o}
    conv_rhs => enter [2, y, 1]; rw [← ho]
    --> ⊢ … = ∑ y, hopT (pt origin) y * Q 0 {y} 0 {o}
    rw [step_sum hF (of_badCons (fPile 0 t0).1).2.2.1 fun e he => (of_badCons (fHop e he).1).2.2.1]
    --> ⊢ … = ∑ e ∈ range (dim + dim), Q 0 {pt (step origin e)} 0 {o}
    refine sum_congr rfl fun e he => ?_
    --> hQ : Mom hopT U mu Q e✝;  e : ℕ;  he : e ∈ range (dim + dim)
    --> ⊢ ∑ x ∈ range nW, (if x = hopW e then 1 else 0) * mom Q x = Q 0 {pt (step origin e)} 0 {o}
    have h := fHop e (mem_range.1 he)
    --> h : badCons (put 0 (step origin e)) (step origin e) 0 = 0 ∧ badMatch (symmetry (put 0 (step origin e)) (pile 1)) (put 0 (step origin e)) 0 (pile 1) 0 (hopW e) = 0
    rw [pick 1 (of_badMatch hF hQ h.2), MS_cons h.1, MS_zero hF, add_zero, add_zero, hp 1 t1, one_mul,
      Multiset.replicate_one, Multiset.cons_zero]
  let P : ℕ → ℝ := fun k => ∑ j ∈ range (k + 1), k.stirlingSecond j * Q 0 (.replicate j o) 0 (.replicate j o)
  have hT : ∑ w ∈ range nW, target w * mom Q w = e + (mu * rho - bound) - ∑ k ∈ range top, cap k * P k := by
    simp only [target, sub_mul (_ + _), add_mul, sum_sub_distrib, sum_add_distrib, hE, hpile 0 t0,
      Multiset.replicate_zero, hQ.one, mul_one, sum_mul]
    --> ⊢ e + (mu * rho - bound) - ∑ x ∈ range nW, ∑ i ∈ range top, cap i * ↑(∑ j ∈ range (i + 1), if x = pileW j then stirling i j else 0) * mom Q x = …
    rw [sum_comm]; refine congrArg _ (sum_congr rfl fun k hk => ?_)
    --> k : ℕ;  hk : k ∈ range top
    --> ⊢ ∑ x ∈ range nW, cap k * ↑(∑ j ∈ range (k + 1), if x = pileW j then stirling k j else 0) * mom Q x = cap k * P k
    simp only [mul_assoc, ← mul_sum, Nat.cast_sum, Nat.cast_ite, Nat.cast_zero, sum_mul]
    --> ⊢ cap k * ∑ i ∈ range nW, ∑ i_1 ∈ range (k + 1), (if i = pileW i_1 then ↑(stirling k i_1) else 0) * mom Q i = cap k * P k
    rw [sum_comm]; refine congrArg _ (sum_congr rfl fun j hj => ?_)
    --> j : ℕ;  hj : j ∈ range (k + 1)
    --> ⊢ ∑ x ∈ range nW, (if x = pileW j then ↑(stirling k j) else 0) * mom Q x = ↑(k.stirlingSecond j) * Q 0 (Multiset.replicate j o) 0 (Multiset.replicate j o)
    rw [hpile j ((mem_range.1 hj).trans_le (mem_range.1 hk)), hst]
  have hB : 0 ≤ ∑ w ∈ range nW, boxes w * mom Q w := by
    simp only [boxes, sub_mul, sum_sub_distrib, sum_mul]
    --> ⊢ 0 ≤ ∑ x ∈ range nW, ∑ i ∈ range top, (if x = pileW i then load i else 0) * mom Q x - ∑ x ∈ range nW, (if boxAt x = 0 then 0 else boxWeight (boxAt x)) * mom Q x
    rw [sum_comm, sum_congr rfl fun j hj => hpile j (mem_range.1 hj) _, sub_nonneg]
    --> ⊢ … ≤ ∑ j ∈ range top, load j * Q 0 (Multiset.replicate j o) 0 (Multiset.replicate j o)
    simp only [load, sum_mul]
    --> ⊢ … ≤ ∑ j ∈ range top, ∑ i ∈ range nW, (if boxAt i = 0 then 0 else boxWeight (boxAt i) * merged (size (boxSet (boxAt i))) (boxAt i) j) * …
    rw [sum_comm]; refine sum_le_sum fun w hw => ?_
    --> w : ℕ;  hw : w ∈ range nW
    --> ⊢ (if boxAt w = 0 then 0 else boxWeight (boxAt w)) * mom Q w ≤ ∑ x ∈ range top, (if boxAt w = 0 then 0 else boxWeight (boxAt w) * merged (size (boxSet (boxAt w))) (boxAt w) x) * Q 0 (Multiset.replicate x o) 0 (Multiset.replicate x o)
    by_cases hz : boxAt w = 0
    --> hz : boxAt w = 0
    · simp only [if_pos hz, zero_mul, sum_const_zero, le_refl]
    --> hz : ¬boxAt w = 0
    obtain ⟨b1, b2, b3, b4⟩ := (fBox w (mem_range.1 hw)).resolve_left hz
    --> b1 : 0 ≤ boxWeight (boxAt w);  b2 : boxSet (boxAt w) < nM;  b3 : size (boxSet (boxAt w)) < top
    --> b4 : badMatch (symmetry (boxSet (boxAt w)) (boxSet (boxAt w))) (boxSet (boxAt w)) 0 (boxSet (boxAt w)) 0 w = 0
    simp only [if_neg hz, mul_assoc, ← mul_sum]
    --> ⊢ boxWeight (boxAt w) * mom Q w ≤ boxWeight (boxAt w) * ∑ i ∈ range top, merged (size (boxSet (boxAt w))) (boxAt w) i * Q 0 (Multiset.replicate i o) 0 (Multiset.replicate i o)
    rw [← (of_badMatch hF hQ b4).2, MS_zero hF, add_zero]
    --> ⊢ boxWeight (boxAt w) * Q 0 (MS (boxSet (boxAt w))) 0 (MS (boxSet (boxAt w))) ≤ …
    exact mul_le_mul_of_nonneg_left (hQ.merge o _ _ _ fun n => merged_eq hF hL b2 n _ le_rfl _ b3) b1
  have hR : ∑ w ∈ range nW, (total w + boxes w - target w) * mom Q w ≤ ∑ k ∈ range top, cap k * P k := by
    calc _ ≤ ∑ k ∈ range top, leftover k * P k := by
          simp only [leftover, sum_mul]
          --> ⊢ … ≤ ∑ k ∈ range top, ∑ i ∈ range nW, (if degree i = k then |target i - (total i + boxes i)| else 0) * P k
          rw [sum_comm]; refine sum_le_sum fun w hw => ?_
          --> w : ℕ;  hw : w ∈ range nW
          --> ⊢ … ≤ ∑ x ∈ range top, (if degree w = x then |target w - (total w + boxes w)| else 0) * P x
          simp only [ite_mul, zero_mul, sum_ite_eq, mem_range, (fSpan w (mem_range.1 hw)).2, if_true]
          --> ⊢ (total w + boxes w - target w) * mom Q w ≤ |target w - (total w + boxes w)| * P (degree w)
          refine (le_abs_self _).trans ?_
          --> ⊢ |(total w + boxes w - target w) * mom Q w| ≤ |target w - (total w + boxes w)| * P (degree w)
          rw [abs_mul, abs_sub_comm]
          --> ⊢ |target w - (total w + boxes w)| * |mom Q w| ≤ |target w - (total w + boxes w)| * P (degree w)
          exact mul_le_mul_of_nonneg_left (hQ.abs_le o (by rw [MW, Multiset.card_map, card_lst])
            (by rw [MW, Multiset.card_map, card_lst])) (abs_nonneg _)
      _ ≤ _ := sum_le_sum fun k hk => mul_le_mul_of_nonneg_right (fCap k (mem_range.1 hk))
          ((abs_nonneg _).trans (hQ.abs_le o (Multiset.card_replicate k o) (Multiset.card_replicate k o)))
  simp only [sub_mul, add_mul, sum_sub_distrib, sum_add_distrib, hT] at hR
  --> hR : ∑ x ∈ range nW, total x * mom Q x + ∑ x ∈ range nW, boxes x * mom Q x - (e + (mu * rho - bound) - ∑ k ∈ range top, cap k * P k) ≤ ∑ k ∈ range top, cap k * P k
  linarith only [hR, h0, hB]

omit hQ in
theorem lower (N : ℕ) (ψ : W (St L)) (hN : ∀ n ∈ ψ.support, ∑ x, n x = N)
    (h1 : ∑ n ∈ ψ.support, ψ n ^ 2 = 1) (hU : 0 < U) :
    (L : ℝ) ^ dim * (bound - mu * rho) + mu * N ≤
      ∑ x, ((∑ n ∈ ψ.support, U * (n x).choose 2 * ψ n ^ 2) - 2 * ∑ k, ∑ n ∈ ψ.support,
        √(n x * (n (x + ev k) + 1) : ℝ) * ψ n * ψ (n - Pi.single x 1 + Pi.single (x + ev k) 1)) ∨ L = 1 := by
  refine or_iff_not_imp_right.2 fun hL1 => ?_
  --> hL1 : ¬L = 1
  --> ⊢ ↑L ^ dim * (bound - mu * rho) + mu * ↑N ≤ ∑ x, (∑ n ∈ ψ.support, U * ↑((n x).choose 2) * ψ n ^ 2 - 2 * ∑ k, ∑ n ∈ ψ.support, √(↑(n x) * (↑(n (x + ev k)) + 1)) * ψ n * ψ (n - Pi.single x 1 + Pi.single (x + ev k) 1))
  have : Fact (1 < L) := ⟨lt_of_le_of_ne NeZero.one_le (Ne.symm hL1)⟩
  obtain ⟨E, Q, hQ, hE⟩ := exists_mom U mu (hopping (L := L)) hU
    fun x y => ⟨Equiv.addLeft (y - x), sym_add _, by simp⟩
  --> E : ℝ;  Q : Form (St L);  hQ : Mom hopT U mu Q (E / ↑(Fintype.card (St L)))
  --> hE : ∀ (f : W (St L)), E * (ip f) f ≤ (ip f) ((Ham hopT U mu) f)
  have hc := certificate hF hL hQ
  --> hc : bound ≤ E / ↑(Fintype.card (St L)) + mu * rho
  clear hF
  have hV : (Fintype.card (St L) : ℝ) = (L : ℝ) ^ dim := by simp
  have hL0 : (0 : ℝ) < L := by exact_mod_cast NeZero.pos L
  rw [hV, ← sub_le_iff_le_add, le_div_iff₀' (by positivity)] at hc
  --> hc : ↑L ^ dim * (bound - mu * rho) ≤ E
  have h2 := hE ψ
  --> h2 : E * (ip ψ) ψ ≤ (ip ψ) ((Ham hopT U mu) ψ)
  rw [show ip ψ ψ = 1 by simpa only [ip_apply, sq] using h1, form_eq] at h2
  --> h2 : E * 1 ≤ ∑ x, (∑ n ∈ ψ.support, (U / 2 * (↑(n x) * (↑(n x) - 1)) - mu * ↑(n x)) * ψ n ^ 2 - ∑ y, hopT x y * (ip ((an y) ψ)) ((an x) ψ))
  have h3 : ∑ x, ∑ n ∈ ψ.support, mu * n x * ψ n ^ 2 = mu * N := by
    rw [sum_comm, ← mul_one (mu * N), ← h1, mul_sum]
    --> ⊢ ∑ y ∈ ψ.support, ∑ x, mu * ↑(y x) * ψ y ^ 2 = ∑ i ∈ ψ.support, mu * ↑N * ψ i ^ 2
    exact sum_congr rfl fun n hn => by rw [← sum_mul, ← mul_sum, ← Nat.cast_sum, hN n hn]
  have h4 : ∀ (x : St L) k, ∑ n ∈ ψ.support, √(n x * (n (x + ev k) + 1) : ℝ) * ψ n *
      ψ (n - Pi.single x 1 + Pi.single (x + ev k) 1) = ip (an (x + ev k) ψ) (an x ψ) := by
    intro x k
    --> x : St L;  k : Fin dim
    have : x + ev k ≠ x := by simp [ev]
    rw [ip_comm, ip_an, ip_apply]
    --> ⊢ … = ∑ n ∈ ψ.support, ψ n * ((cr x) ((an (x + ev k)) ψ)) n
    refine sum_congr rfl fun n _ => ?_
    --> n : St L → ℕ;  x✝ : n ∈ ψ.support
    --> ⊢ √(↑(n x) * (↑(n (x + ev k)) + 1)) * ψ n * ψ (n - Pi.single x 1 + Pi.single (x + ev k) 1) = ψ n * ((cr x) ((an (x + ev k)) ψ)) n
    rw [cr_apply, an_apply, Real.sqrt_mul (Nat.cast_nonneg _), Pi.sub_apply, Pi.single_eq_of_ne this,
      Nat.sub_zero]; /-> ⊢ √↑(n x) * √(↑(n (x + ev k)) + 1) * ψ n * … = ψ n * (√↑(n x) * (√(↑(n (x + ev k)) + 1) * ψ (n - Pi.single x 1 + Pi.single (x + ev k) 1))) -/ ring
  have h5 : ∑ x : St L, ∑ k, ip (an (x - ev k) ψ) (an x ψ) = ∑ x : St L, ∑ k, ip (an (x + ev k) ψ) (an x ψ) := by
    rw [sum_comm, sum_comm (s := (univ : Finset (St L)))]
    --> ⊢ ∑ y, ∑ x, (ip ((an (x - ev y)) ψ)) ((an x) ψ) = ∑ y, ∑ x, (ip ((an (x + ev y)) ψ)) ((an x) ψ)
    refine sum_congr rfl fun k _ => ?_
    --> k : Fin dim;  x✝ : k ∈ univ
    --> ⊢ ∑ x, (ip ((an (x - ev k)) ψ)) ((an x) ψ) = ∑ x, (ip ((an (x + ev k)) ψ)) ((an x) ψ)
    rw [← Equiv.sum_comp (Equiv.addRight (ev k))]
    --> ⊢ ∑ i, (ip ((an ((Equiv.addRight (ev k)) i - ev k)) ψ)) ((an ((Equiv.addRight (ev k)) i)) ψ) = …
    exact sum_congr rfl fun x _ => by rw [ip_comm]; /-> x : St L;  x✝ : x ∈ univ  ⊢ (ip ((an ((Equiv.addRight (ev k)) x)) ψ)) ((an ((Equiv.addRight (ev k)) x - ev k)) ψ) = (ip ((an (x + ev k)) ψ)) ((an x) ψ) -/ simp
  have h6 : ∀ m : ℕ, U * (m.choose 2 : ℕ) = U / 2 * (m * (m - 1)) := fun m => by
    --> m : ℕ  ⊢ U * ↑(m.choose 2) = U / 2 * (↑m * (↑m - 1))
    rw [Nat.cast_choose_two]; /-> ⊢ U * (↑m * (↑m - 1) / 2) = U / 2 * (↑m * (↑m - 1)) -/ ring
  simp only [hop_sum, sub_mul _ (mu * _), sum_sub_distrib, sum_add_distrib, h3, h5] at h2
  --> h2 : E * 1 ≤ ∑ x, ∑ x_1 ∈ ψ.support, U / 2 * (↑(x_1 x) * (↑(x_1 x) - 1)) * ψ x_1 ^ 2 - mu * ↑N - (∑ x, ∑ x_1, (ip ((an (x + ev x_1)) ψ)) ((an x) ψ) + ∑ x, ∑ x_1, (ip ((an (x + ev x_1)) ψ)) ((an x) ψ))
  simp only [h4, h6, sum_sub_distrib, ← mul_sum _ _ (2 : ℝ)]
  --> ⊢ … ≤ ∑ x, ∑ x_1 ∈ ψ.support, U / 2 * (↑(x_1 x) * (↑(x_1 x) - 1)) * ψ x_1 ^ 2 - 2 * ∑ i, ∑ x, (ip ((an (i + ev x)) ψ)) ((an i) ψ)
  linarith

end

theorem claim (hF : Facts) {b : ℝ} (hb : b < bound) : Claim b := by
  have hU : U = repulsion := by norm_num [U, repulsion]
  have hr : rho = filling := by norm_num [rho, filling]
  have h0 : 0 ≤ filling := by norm_num [filling]
  obtain ⟨K, hK⟩ := exists_nat_ge (|mu| / (bound - b))
  --> K : ℕ;  hK : |mu| / (bound - b) ≤ ↑K
  filter_upwards [Filter.eventually_gt_atTop (2 * R), Filter.eventually_gt_atTop 1,
    Filter.eventually_ge_atTop K] with L hL h1 hLK _ ψ hψ
  --> L : ℕ;  hL : 2 * R < L;  h1 : 1 < L;  hLK : K ≤ L;  ψ : Wavefunction L
  --> hψ : IsState ⌊filling * ↑L ^ dimension⌋₊ ψ  ⊢ ↑L ^ dimension * b ≤ energy ψ
  have h := (lower hF hL _ ψ hψ.1 hψ.2 (by norm_num [U])).resolve_right h1.ne'
  --> h : ↑L ^ dim * (bound - mu * rho) + mu * ↑⌊filling * ↑L ^ dimension⌋₊ ≤ ∑ x, (∑ n ∈ ψ.support, U * ↑((n x).choose 2) * ψ n ^ 2 - 2 * ∑ k, ∑ n ∈ ψ.support, √(↑(n x) * (↑(n (x + ev k)) + 1)) * ψ n * ψ (n - Pi.single x 1 + Pi.single (x + ev k) 1))
  clear hF
  rw [hU, hr] at h
  --> h : ↑L ^ dim * (bound - mu * filling) + mu * ↑⌊filling * ↑L ^ dimension⌋₊ ≤ ∑ x, (∑ n ∈ ψ.support, repulsion * ↑((n x).choose 2) * ψ n ^ 2 - …)
  change (L : ℝ) ^ dimension * _ + _ ≤ energy ψ at h
  --> h : ↑L ^ dimension * (bound - mu * filling) + mu * ↑⌊filling * ↑L ^ dimension⌋₊ ≤ energy ψ
  refine le_trans ?_ h
  --> ⊢ ↑L ^ dimension * b ≤ ↑L ^ dimension * (bound - mu * filling) + mu * ↑⌊filling * ↑L ^ dimension⌋₊
  have h2 : (K : ℝ) ≤ (L : ℝ) ^ dimension := by
    exact_mod_cast hLK.trans (Nat.le_self_pow (by decide) L)
  have h3 := (div_le_iff₀ (sub_pos.2 hb)).1 (hK.trans h2)
  --> h3 : |mu| ≤ ↑L ^ dimension * (bound - b)
  have h4 := Nat.floor_le (a := filling * (L : ℝ) ^ dimension) (by positivity)
  --> h4 : ↑⌊filling * ↑L ^ dimension⌋₊ ≤ filling * ↑L ^ dimension
  have h5 := Nat.lt_floor_add_one (filling * (L : ℝ) ^ dimension)
  --> h5 : filling * ↑L ^ dimension < ↑⌊filling * ↑L ^ dimension⌋₊ + 1
  clear h
  generalize (L : ℝ) ^ dimension = V at *
  --> V : ℝ;  hψ : IsState ⌊filling * V⌋₊ ψ;  h2 : ↑K ≤ V;  h3 : |mu| ≤ V * (bound - b)
  --> h4 : ↑⌊filling * V⌋₊ ≤ filling * V;  h5 : filling * V < ↑⌊filling * V⌋₊ + 1
  --> ⊢ V * b ≤ V * (bound - mu * filling) + mu * ↑⌊filling * V⌋₊
  rcases abs_cases mu with ⟨e, s⟩ | ⟨e, s⟩ <;> rw [e] at h3 <;> nlinarith

end BH

theorem main : Facts → Claim (-1.637531112) :=
  fun h => BH.claim h (by norm_num [Numerics.bound])
```
